# The one-dimensional Coulomb gas: bounds proved in Lean

## Problem

I want a rigorous lower bound on the excess free energy per particle of a classical two-component Coulomb gas in one dimension, which describes parallel charged sheets that can pass through each other. There are N particles on a line of length N, half with charge +1 and half with −1, and their energy in units of kT is U = −Γ Σ qᵢqⱼ|xᵢ − xⱼ|, summed over the pairs, with Γ = 2. That lies between the weakly coupled plasma and the gas of neutral pairs. The excess free energy, in units of kT, is the limit for large N of −(1/N) ln ⟨exp(−U)⟩, where the mean is over independent, uniformly distributed positions. The known value, from my own evaluation of the exact solution, is 0.95169229038.

## Result

The exact value is 0.951692290379253806324551332286360082415106513711215637225570592837719606530081… The proved lower and upper bounds agree to 999989 decimal places. The bounds differ by 1.1e-999990 of the upper one. The known value quoted above is only approximate.

## The claim in Lean 4

```lean
import Mathlib

open MeasureTheory

/-- The force between two charges, in units of the temperature times the density. -/
noncomputable def coupling : ℝ := 2

/-- The Coulomb energy of particles at `x`, in units of the temperature. Particle `i` has the charge
`(-1) ^ i`. -/
noncomputable def energy {N : ℕ} (x : Fin N → ℝ) : ℝ :=
  -coupling * ∑ i, ∑ j ∈ Finset.Iio i, (-1) ^ (i.val + j.val) * |x i - x j|

/-- The partition function of `N` particles on a line of length `N`, divided by an ideal gas's. -/
noncomputable def partitionFunction (N : ℕ) : ℝ :=
  (∫ x in Set.Icc (0 : Fin N → ℝ) (fun _ => N), Real.exp (-energy x)) / N ^ N

/-- In every large enough neutral gas, the excess free energy per particle is at least `bound`. -/
def Claim (bound : ℝ) : Prop :=
  ∀ᶠ n : ℕ in Filter.atTop, partitionFunction (2 * n) ≤ Real.exp (-(2 * n * bound))
```

## Numerical facts

These assertions were checked in ball arithmetic. The proof assumes them, as the proposition `Facts` about exact real numbers, with their definitions in the namespace `Numerics`. A body of `...` stands for an array in the certificate.

```python
# Shoots Mathieu's recurrence u(k+1) = (alpha + beta k^2) u(k) - u(k-1) from k = 0 to k = giants * m,
# with n limbs of 8000 bits, and shows that its even solution is still tiny there. See solver/README.md.
#
# A long number x(d, i) stands for the sum of (x(0, i) + t x(1, i)) E^i, where t in [-1, 1] moves (alpha, beta)
# along the line on which the free energy is stationary. Each one has an error bound that holds for all t.
bits = 16384
n = 422
half = 211
m = 118
babies = 178
giants = 476
near = 1
places = 1000010
top = real(4)  # The coupling is top / bottom.
bottom = real(2)
width = 8000
B = real(2) ** width
E = 1 / B
def drop(j: Nat) -> Nat: ...  # How many of the last limbs don't matter at giant step j.

# Left out here: 847 repetitive lines, which define alphaLimb, betaLimb.

# Rounding to the nearest integer, by bisection. The proof holds whatever these functions return.
def search(x: Real, low: Nat, k: Nat) -> Nat:
    return low if k == 0 else search(x, low if x < real(low + k) else low + k, k // 2)
def floor0(x: Real) -> Real:
    return real(search(x, 0, 9223372036854775808))
up1 = real(2) ** 64
down1 = 1 / up1
def floor1(x: Real) -> Real:
    high = floor0(x * down1) * up1
    return high + floor0(x - high)
up2 = real(2) ** 128
down2 = 1 / up2
def floor2(x: Real) -> Real:
    high = floor1(x * down2) * up2
    return high + floor1(x - high)
up3 = real(2) ** 256
down3 = 1 / up3
def floor3(x: Real) -> Real:
    high = floor2(x * down3) * up3
    return high + floor2(x - high)
up4 = real(2) ** 512
down4 = 1 / up4
def floor4(x: Real) -> Real:
    high = floor3(x * down4) * up4
    return high + floor3(x - high)
up5 = real(2) ** 1024
down5 = 1 / up5
def floor5(x: Real) -> Real:
    high = floor4(x * down5) * up5
    return high + floor4(x - high)
up6 = real(2) ** 2048
down6 = 1 / up6
def floor6(x: Real) -> Real:
    high = floor5(x * down6) * up6
    return high + floor5(x - high)
up7 = real(2) ** 4096
down7 = 1 / up7
def floor7(x: Real) -> Real:
    high = floor6(x * down7) * up7
    return high + floor6(x - high)
small = real(2) ** 62
large = real(2) ** 8100
def nearest(x: Real) -> Real:
    return 0 if abs(x) < 0.75 else floor0(x + 0.5 + small) - small if abs(x) < small else floor7(x + 0.5 + large) - large

def carry(i: Nat, x: Real, y: Real) -> Real:
    return 0 if i == 0 or i == n else nearest(x * E + nearest(y * E * E))
def limb(x: Real, out: Real, into: Real) -> Real:
    return x - B * out + into

# Toom's multiplication, in groups of 16 limbs. inverse / common inverts the Vandermonde matrix of the points.
group = 16
points = 31
groups = (n + 15) // 16
size = groups * group
common = real(265252859812191058636308480000000)
@table(points, 2 * group)
def power(p: Nat, s: Nat) -> Real:
    return (real(p) - 15) ** s
@table(points + 1, 2 * group, points)
def expanded(l: Nat, r: Nat, p: Nat) -> Real:
    return real(1 - r) if l == 0 else expanded(l - 1, r, p) if l == p + 1 else (
        (16 - real(l)) * expanded(l - 1, r, p) + (0 if r == 0 else expanded(l - 1, r - 1, p)))
@table(2 * group, points)
def inverse(r: Nat, p: Nat) -> Real:
    return expanded(points, r, p) * common / prod(1 if l == p else real(p) - l for l in range(points))
assert all(
    sum(inverse(r, p) * power(p, s) for p in range(points)) == (common if s == r else 0)
    for r in range(2 * group) for s in range(2 * group - 1))
def recover(i: Nat, p: Nat, x: Real, y: Real) -> Real:
    return inverse(i % group, p) * x + (0 if i < group else inverse(i % group + group, p) * y)

# The long number x + t y E^half.
def short(x: Real, y: Real, d: Nat, i: Nat) -> Real:
    return (x if i == 0 else 0) if d == 0 else (y if i == half else 0)

# diag(k) is alpha + beta k^2 at t, but half of that for k = 0.
@table(2, 2, size)
def given(g: Nat, d: Nat, i: Nat) -> Real:
    return (alphaLimb(i) if g == 0 else betaLimb(i)) if d == 0 else 0
def share(k: Nat) -> Real:
    return 1 / 2 if k == 0 else 1
@table(babies + 1, 2, 2, size)
def factor(k: Nat, g: Nat, d: Nat, i: Nat) -> Real:
    return short(share(k) * (1 if g == 0 else real(k) ** 2), share(k) * (top if g == 0 else top * real(k) ** 2 - bottom), d, i)
@table(babies + 1, 2, size + 2)
def diagR(k: Nat, d: Nat, i: Nat) -> Real:
    return sum(given(l%2, l//2//(i+1), l//2%(i+1)) * factor(k, l%2, d-l//2//(i+1), i-l//2%(i+1)) for l in range((d+1)*(i+1)*2)) if i < n - 0 else 0
@table(babies + 1, 2, size + 1)
def diagC(k: Nat, d: Nat, i: Nat) -> Real:
    return carry(i, diagR(k, d, i), diagR(k, d, i + 1))
@table(babies + 1, 2, size)
def diag(k: Nat, d: Nat, i: Nat) -> Real:
    return limb(diagR(k, d, i), diagC(k, d, i), diagC(k, d, i + 1))

# Baby steps. baby(j, r, c) is the even (r = 0) or odd (r = 1) solution at j + c.
def single(j: Nat, c: Nat, g: Nat, d: Nat, i: Nat) -> Real:
    return diag(j + 1, d, i) if c + g == 2 else short(real(g) - c, 0, d, i)
@table(2, 2, 2, size)
def u0(r: Nat, c: Nat, d: Nat, i: Nat) -> Real:
    return diag(0, d, i) if r < c else short(real(1) + c - r, 0, d, i)
@table(points, babies, 2, 2, 2, groups)
def singleV(p: Nat, j: Nat, c: Nat, g: Nat, d: Nat, i: Nat) -> Real:
    return sum(single(j, c, g, d, i * group + l) * power(p, l) for l in range(group))
@table(points, 2, 2, 2, groups)
def u0V(p: Nat, r: Nat, c: Nat, d: Nat, i: Nat) -> Real:
    return sum(u0(r, c, d, i * group + l) * power(p, l) for l in range(group))
@table(points, 2, 2, 2, groups)
def u1P(p: Nat, r: Nat, c: Nat, d: Nat, i: Nat) -> Real:
    return sum(u0V(p, r, l%2, l//2//(i+1), l//2%(i+1)) * singleV(p, 0, c, l%2, d-l//2//(i+1), i-l//2%(i+1)) for l in range((d+1)*(i+1)*2)) if i * group < n - 0 else 0
@table(2, 2, 2, size + 2)
def u1R(r: Nat, c: Nat, d: Nat, i: Nat) -> Real:
    return sum(recover(i, p, u1P(p, r, c, d, i // group), u1P(p, r, c, d, i // group - 1)) for p in range(points)) / common if i < n - 0 else 0
@table(2, 2, 2, size + 1)
def u1C(r: Nat, c: Nat, d: Nat, i: Nat) -> Real:
    return carry(i, u1R(r, c, d, i), u1R(r, c, d, i + 1))
def u1(r: Nat, c: Nat, d: Nat, i: Nat) -> Real:
    return limb(u1R(r, c, d, i), u1C(r, c, d, i), u1C(r, c, d, i + 1))
# Left out here: 2478 repetitive lines, which define u1V, u2P, u2R, u2C, u2, u2V, u3P, u3R, u3C, u3, u3V, u4P and more.

def babyPart1(j: Nat, r: Nat, c: Nat, d: Nat, i: Nat) -> Real:
    return (((((u0(r, c, d, i) if j < 1 else
    u1(r, c, d, i)) if j < 2 else
    (u2(r, c, d, i) if j < 3 else
    u3(r, c, d, i))) if j < 4 else
    ((u4(r, c, d, i) if j < 5 else
    u5(r, c, d, i)) if j < 6 else
    (u6(r, c, d, i) if j < 7 else
    u7(r, c, d, i)))) if j < 8 else
    (((u8(r, c, d, i) if j < 9 else
    u9(r, c, d, i)) if j < 10 else
    (u10(r, c, d, i) if j < 11 else
    u11(r, c, d, i))) if j < 12 else
    ((u12(r, c, d, i) if j < 13 else
    u13(r, c, d, i)) if j < 14 else
    (u14(r, c, d, i) if j < 15 else
    u15(r, c, d, i))))) if j < 16 else
    ((((u16(r, c, d, i) if j < 17 else
    u17(r, c, d, i)) if j < 18 else
    (u18(r, c, d, i) if j < 19 else
    u19(r, c, d, i))) if j < 20 else
    ((u20(r, c, d, i) if j < 21 else
    u21(r, c, d, i)) if j < 22 else
    (u22(r, c, d, i) if j < 23 else
    u23(r, c, d, i)))) if j < 24 else
    (((u24(r, c, d, i) if j < 25 else
    u25(r, c, d, i)) if j < 26 else
    (u26(r, c, d, i) if j < 27 else
    u27(r, c, d, i))) if j < 28 else
    ((u28(r, c, d, i) if j < 29 else
    u29(r, c, d, i)) if j < 30 else
    (u30(r, c, d, i) if j < 31 else
    u31(r, c, d, i))))))
# Left out here: 132 repetitive lines, which define babyPart2, babyPart3, babyPart4, babyPart5.

def babyPart6(j: Nat, r: Nat, c: Nat, d: Nat, i: Nat) -> Real:
    return ((((u160(r, c, d, i) if j < 161 else
    u161(r, c, d, i)) if j < 162 else
    (u162(r, c, d, i) if j < 163 else
    u163(r, c, d, i))) if j < 164 else
    ((u164(r, c, d, i) if j < 165 else
    u165(r, c, d, i)) if j < 166 else
    (u166(r, c, d, i) if j < 167 else
    (u167(r, c, d, i) if j < 168 else
    u168(r, c, d, i))))) if j < 169 else
    (((u169(r, c, d, i) if j < 170 else
    u170(r, c, d, i)) if j < 171 else
    (u171(r, c, d, i) if j < 172 else
    (u172(r, c, d, i) if j < 173 else
    u173(r, c, d, i)))) if j < 174 else
    ((u174(r, c, d, i) if j < 175 else
    u175(r, c, d, i)) if j < 176 else
    (u176(r, c, d, i) if j < 177 else
    (u177(r, c, d, i) if j < 178 else
    u178(r, c, d, i))))))
def baby(j: Nat, r: Nat, c: Nat, d: Nat, i: Nat) -> Real:
    return ((babyPart1(j, r, c, d, i) if j < 32 else
    (babyPart2(j, r, c, d, i) if j < 64 else
    babyPart3(j, r, c, d, i))) if j < 96 else
    (babyPart4(j, r, c, d, i) if j < 128 else
    (babyPart5(j, r, c, d, i) if j < 160 else
    babyPart6(j, r, c, d, i))))

# green(r, c) is the propagator over span(r) steps from the field c - span(r) // 2.
def span(r: Nat) -> Nat:
    return m + r - 1
def start(r: Nat, c: Nat) -> Nat:
    return (c - span(r) // 2) + (span(r) // 2 - c)
def finish(r: Nat, c: Nat) -> Nat:
    return c + span(r) - span(r) // 2
def first(r: Nat, c: Nat, g: Nat, d: Nat, i: Nat) -> Real:
    return baby(start(r, c), g, 0, d, i) if g == 0 or c < span(r) // 2 else -baby(start(r, c), g, 0, d, i)
def second(r: Nat, c: Nat, g: Nat, d: Nat, i: Nat) -> Real:
    return baby(finish(r, c), 1 - g, 0, d, i)
@table(points, 3, m + 1, 2, 2, groups)
def firstV(p: Nat, r: Nat, c: Nat, g: Nat, d: Nat, i: Nat) -> Real:
    return sum(first(r, c, g, d, i * group + l) * power(p, l) for l in range(group))
@table(points, 3, m + 1, 2, 2, groups)
def secondV(p: Nat, r: Nat, c: Nat, g: Nat, d: Nat, i: Nat) -> Real:
    return sum(second(r, c, g, d, i * group + l) * power(p, l) for l in range(group))
@table(points, 3, m + 1, 2, groups)
def greenP(p: Nat, r: Nat, c: Nat, d: Nat, i: Nat) -> Real:
    return sum(firstV(p, r, c, l%2, l//2//(i+1), l//2%(i+1)) * secondV(p, r, c, l%2, d-l//2//(i+1), i-l//2%(i+1)) for l in range((d+1)*(i+1)*2)) if i * group < n - 0 else 0
@table(3, m + 1, 2, size + 2)
def greenR(r: Nat, c: Nat, d: Nat, i: Nat) -> Real:
    return sum(recover(i, p, greenP(p, r, c, d, i // group), greenP(p, r, c, d, i // group - 1)) for p in range(points)) / common if i < n - 0 else 0
@table(3, m + 1, 2, size + 1)
def greenC(r: Nat, c: Nat, d: Nat, i: Nat) -> Real:
    return carry(i, greenR(r, c, d, i), greenR(r, c, d, i + 1))
@table(3, m + 1, 2, size)
def green(r: Nat, c: Nat, d: Nat, i: Nat) -> Real:
    return limb(greenR(r, c, d, i), greenC(r, c, d, i), greenC(r, c, d, i + 1))

# The propagator is a polynomial in the square of its midpoint, so Lagrange's formula gives it everywhere.
def node(r: Nat, c: Nat) -> Real:
    return real((2 * c + span(r) % 2) ** 2)
def others(r: Nat, c: Nat, x: Real) -> Real:
    return prod(x - node(r, l) if l != c else 1 for l in range(m + 1))
@table(3, m + 1)
def divisor(r: Nat, c: Nat) -> Real:
    return others(r, c, node(r, c))
@table(giants, 2, 2, m + 1)
def weight(j: Nat, c: Nat, g: Nat, l: Nat) -> Real:
    return (2 * real(g) - 1) * (others(c + g, l, real(2 * (j * m + 1 - g) + span(c + g)) ** 2) / divisor(c + g, l))
@table(giants, 2, 2, 2, size + 2)
def blockR(j: Nat, c: Nat, g: Nat, d: Nat, i: Nat) -> Real:
    return sum(weight(j, c, g, l) * green(c + g, l, d, i) for l in range(m + 1)) if i < n - 2 * drop(j) else 0
@table(giants, 2, 2, 2, size + 1)
def blockC(j: Nat, c: Nat, g: Nat, d: Nat, i: Nat) -> Real:
    return carry(i, blockR(j, c, g, d, i), blockR(j, c, g, d, i + 1))
@table(giants, 2, 2, 2, size)
def block(j: Nat, c: Nat, g: Nat, d: Nat, i: Nat) -> Real:
    return limb(blockR(j, c, g, d, i), blockC(j, c, g, d, i), blockC(j, c, g, d, i + 1))

# Giant steps. giant(j, c) is the even solution at j m + c.
@table(2, 2, size)
def x0(c: Nat, d: Nat, i: Nat) -> Real:
    return u0(0, c, d, i)
@table(points, 201, 2, 2, 2, groups)
def blockV(p: Nat, j: Nat, c: Nat, g: Nat, d: Nat, i: Nat) -> Real:
    return sum(block(j, c, g, d, i * group + l) * power(p, l) for l in range(group))
@table(points, 2, 2, groups)
def x0V(p: Nat, c: Nat, d: Nat, i: Nat) -> Real:
    return sum(x0(c, d, i * group + l) * power(p, l) for l in range(group))
@table(points, 2, 2, groups)
def x1P(p: Nat, c: Nat, d: Nat, i: Nat) -> Real:
    return sum(x0V(p, l%2, l//2//(i+1), l//2%(i+1)) * blockV(p, 0, c, l%2, d-l//2//(i+1), i-l//2%(i+1)) for l in range((d+1)*(i+1)*2)) if i * group < n - drop(0) else 0
@table(2, 2, size + 2)
def x1R(c: Nat, d: Nat, i: Nat) -> Real:
    return sum(recover(i, p, x1P(p, c, d, i // group), x1P(p, c, d, i // group - 1)) for p in range(points)) / common if i < n - drop(0) else 0
@table(2, 2, size + 1)
def x1C(c: Nat, d: Nat, i: Nat) -> Real:
    return carry(i, x1R(c, d, i), x1R(c, d, i + 1))
def x1(c: Nat, d: Nat, i: Nat) -> Real:
    return limb(x1R(c, d, i), x1C(c, d, i), x1C(c, d, i + 1))
# Left out here: 2800 repetitive lines, which define x1V, x2P, x2R, x2C, x2, x2V, x3P, x3R, x3C, x3, x3V, x4P and more.

@table(2, 2, size + 2)
def x202R(c: Nat, d: Nat, i: Nat) -> Real:
    return sum(x201(l%2, l//2//(i+1), l//2%(i+1)) * block(201, c, l%2, d-l//2//(i+1), i-l//2%(i+1)) for l in range((d+1)*(i+1)*2)) if i < n - drop(201) else 0
# Left out here: 2197 repetitive lines, which define x202C, x202, x203R, x203C, x203, x204R, x204C, x204, x205R, x205C, x205, x206R and more.

def giantPart1(j: Nat, c: Nat, d: Nat, i: Nat) -> Real:
    return (((((x0(c, d, i) if j < 1 else
    x1(c, d, i)) if j < 2 else
    (x2(c, d, i) if j < 3 else
    x3(c, d, i))) if j < 4 else
    ((x4(c, d, i) if j < 5 else
    x5(c, d, i)) if j < 6 else
    (x6(c, d, i) if j < 7 else
    x7(c, d, i)))) if j < 8 else
    (((x8(c, d, i) if j < 9 else
    x9(c, d, i)) if j < 10 else
    (x10(c, d, i) if j < 11 else
    x11(c, d, i))) if j < 12 else
    ((x12(c, d, i) if j < 13 else
    x13(c, d, i)) if j < 14 else
    (x14(c, d, i) if j < 15 else
    x15(c, d, i))))) if j < 16 else
    ((((x16(c, d, i) if j < 17 else
    x17(c, d, i)) if j < 18 else
    (x18(c, d, i) if j < 19 else
    x19(c, d, i))) if j < 20 else
    ((x20(c, d, i) if j < 21 else
    x21(c, d, i)) if j < 22 else
    (x22(c, d, i) if j < 23 else
    x23(c, d, i)))) if j < 24 else
    (((x24(c, d, i) if j < 25 else
    x25(c, d, i)) if j < 26 else
    (x26(c, d, i) if j < 27 else
    x27(c, d, i))) if j < 28 else
    ((x28(c, d, i) if j < 29 else
    x29(c, d, i)) if j < 30 else
    (x30(c, d, i) if j < 31 else
    x31(c, d, i))))))
# Left out here: 429 repetitive lines, which define giantPart2, giantPart3, giantPart4, giantPart5, giantPart6, giantPart7, giantPart8, giantPart9, giantPart10, giantPart11, giantPart12, giantPart13 and more.

def giantPart15(j: Nat, c: Nat, d: Nat, i: Nat) -> Real:
    return ((((x448(c, d, i) if j < 449 else
    (x449(c, d, i) if j < 450 else
    x450(c, d, i))) if j < 451 else
    ((x451(c, d, i) if j < 452 else
    x452(c, d, i)) if j < 453 else
    (x453(c, d, i) if j < 454 else
    x454(c, d, i)))) if j < 455 else
    ((x455(c, d, i) if j < 456 else
    (x456(c, d, i) if j < 457 else
    x457(c, d, i))) if j < 458 else
    ((x458(c, d, i) if j < 459 else
    x459(c, d, i)) if j < 460 else
    (x460(c, d, i) if j < 461 else
    x461(c, d, i))))) if j < 462 else
    (((x462(c, d, i) if j < 463 else
    (x463(c, d, i) if j < 464 else
    x464(c, d, i))) if j < 465 else
    ((x465(c, d, i) if j < 466 else
    x466(c, d, i)) if j < 467 else
    (x467(c, d, i) if j < 468 else
    x468(c, d, i)))) if j < 469 else
    (((x469(c, d, i) if j < 470 else
    x470(c, d, i)) if j < 471 else
    (x471(c, d, i) if j < 472 else
    x472(c, d, i))) if j < 473 else
    ((x473(c, d, i) if j < 474 else
    x474(c, d, i)) if j < 475 else
    (x475(c, d, i) if j < 476 else
    x476(c, d, i))))))
def giant(j: Nat, c: Nat, d: Nat, i: Nat) -> Real:
    return (((giantPart1(j, c, d, i) if j < 32 else
    (giantPart2(j, c, d, i) if j < 64 else
    giantPart3(j, c, d, i))) if j < 96 else
    ((giantPart4(j, c, d, i) if j < 128 else
    giantPart5(j, c, d, i)) if j < 160 else
    (giantPart6(j, c, d, i) if j < 192 else
    giantPart7(j, c, d, i)))) if j < 224 else
    (((giantPart8(j, c, d, i) if j < 256 else
    giantPart9(j, c, d, i)) if j < 288 else
    (giantPart10(j, c, d, i) if j < 320 else
    giantPart11(j, c, d, i))) if j < 352 else
    ((giantPart12(j, c, d, i) if j < 384 else
    giantPart13(j, c, d, i)) if j < 416 else
    (giantPart14(j, c, d, i) if j < 448 else
    giantPart15(j, c, d, i)))))

# Three norms of each long number: its size, the size of its slope in t, and the sum of its limbs.
@table(n + 1)
def unit(i: Nat) -> Real:
    return E ** i
def part(s: Nat, i: Nat, x: Real, y: Real) -> Real:
    return (abs(x) + abs(y)) * unit(i) if s == 0 else abs(y) * unit(i) if s == 1 else abs(x) + abs(y)
@table(2, 3)
def givenNorm(g: Nat, s: Nat) -> Real:
    return sum(part(s, i, given(g, 0, i), given(g, 1, i)) for i in range(n))
@table(babies + 1, 2, 3)
def factorNorm(k: Nat, g: Nat, s: Nat) -> Real:
    return sum(part(s, i, factor(k, g, 0, i), factor(k, g, 1, i)) for i in range(n))
@table(babies, 2, 2, 3)
def singleNorm(j: Nat, c: Nat, g: Nat, s: Nat) -> Real:
    return sum(part(s, i, single(j, c, g, 0, i), single(j, c, g, 1, i)) for i in range(n))
@table(babies, 2, 2, 3)
def babyNorm(j: Nat, r: Nat, c: Nat, s: Nat) -> Real:
    return sum(part(s, i, baby(j, r, c, 0, i), baby(j, r, c, 1, i)) for i in range(n))
@table(3, m + 1, 2, 3)
def firstNorm(r: Nat, c: Nat, g: Nat, s: Nat) -> Real:
    return sum(part(s, i, first(r, c, g, 0, i), first(r, c, g, 1, i)) for i in range(n))
@table(3, m + 1, 2, 3)
def secondNorm(r: Nat, c: Nat, g: Nat, s: Nat) -> Real:
    return sum(part(s, i, second(r, c, g, 0, i), second(r, c, g, 1, i)) for i in range(n))
@table(3, m + 1, 3)
def greenNorm(r: Nat, c: Nat, s: Nat) -> Real:
    return sum(part(s, i, green(r, c, 0, i), green(r, c, 1, i)) for i in range(n))
@table(giants, 2, 2, 3)
def blockNorm(j: Nat, c: Nat, g: Nat, s: Nat) -> Real:
    return sum(part(s, i, block(j, c, g, 0, i), block(j, c, g, 1, i)) for i in range(n))
@table(giants + 1, 2, 3)
def giantNorm(j: Nat, c: Nat, s: Nat) -> Real:
    return sum(part(s, i, giant(j, c, 0, i), giant(j, c, 1, i)) for i in range(n))

# The error of each long number.
def productError(a0: Real, a1: Real, a2: Real, ea: Real, b0: Real, b1: Real, b2: Real, eb: Real, k: Nat) -> Real:
    return a0 * eb + ea * b0 + ea * eb + a1 * b1 + a2 * b2 * unit(n - k)
@table(babies + 1)
def diagError(k: Nat) -> Real:
    return sum(productError(
        givenNorm(g, 0), givenNorm(g, 1), givenNorm(g, 2), 0,
        factorNorm(k, g, 0), factorNorm(k, g, 1), factorNorm(k, g, 2), 0, 0) for g in range(2))
@table(babies + 1, 2, 2)
def babyError(j: Nat, r: Nat, c: Nat) -> Real:
    return (diagError(0) if r < c else 0) if j == 0 else sum(productError(
        babyNorm(j - 1, r, g, 0), babyNorm(j - 1, r, g, 1), babyNorm(j - 1, r, g, 2), babyError(j - 1, r, g),
        singleNorm(j - 1, c, g, 0), singleNorm(j - 1, c, g, 1), singleNorm(j - 1, c, g, 2), diagError(j) if c + g == 2 else 0, 0) for g in range(2))
@table(3, m + 1)
def greenError(r: Nat, c: Nat) -> Real:
    return sum(productError(
        firstNorm(r, c, g, 0), firstNorm(r, c, g, 1), firstNorm(r, c, g, 2), babyError(start(r, c), g, 0),
        secondNorm(r, c, g, 0), secondNorm(r, c, g, 1), secondNorm(r, c, g, 2), babyError(finish(r, c), 1 - g, 0), 0) for g in range(2))
@table(giants, 2, 2)
def blockError(j: Nat, c: Nat, g: Nat) -> Real:
    return sum(abs(weight(j, c, g, l)) * (greenError(c + g, l) + greenNorm(c + g, l, 2) * unit(n - 2 * drop(j))) for l in range(m + 1))
@table(giants + 1, 2)
def giantError(j: Nat, c: Nat) -> Real:
    return (diagError(0) if 0 < c else 0) if j == 0 else sum(productError(
        giantNorm(j - 1, g, 0), giantNorm(j - 1, g, 1), giantNorm(j - 1, g, 2), giantError(j - 1, g),
        blockNorm(j - 1, c, g, 0), blockNorm(j - 1, c, g, 1), blockNorm(j - 1, c, g, 2), blockError(j - 1, c, g), drop(j - 1)) for g in range(2))
def tiny(c: Nat) -> Real:
    return giantNorm(giants, c, 0) + giantError(giants, c)

# The rest needs only ordinary precision. It concerns three points r of the line.
alpha = sum(alphaLimb(i) * E ** i for i in range(n))
beta = sum(betaLimb(i) * E ** i for i in range(n))
fugacity = top / bottom / beta
pressure = alpha * fugacity
sigma = E ** half / 2
tauBits = 1660983
tau = (1 / 2) ** tauBits
def shift(r: Nat) -> Real:
    return (real(r) - 1) * sigma
@table(3)
def alphaAt(r: Nat) -> Real:
    return (pressure + shift(r)) / (fugacity * (1 + shift(r)))
@table(3)
def betaAt(r: Nat) -> Real:
    return top / bottom / (fugacity * (1 + shift(r)))
@table(3)
def slack(r: Nat) -> Real:
    return sigma * tau / 32 / (fugacity * (1 + shift(r)))
@table(3, 2, giants * m + 2)
def plain(r: Nat, c: Nat, k: Nat) -> Real:
    return (real(1) if c == 0 else 0) if k == 0 else (alphaAt(r) / 2 if c == 0 else 1) if k == 1 else (
        (alphaAt(r) + betaAt(r) * real(k - 1) ** 2) * plain(r, c, k - 1) - plain(r, c, k - 2))

assert half < n and 0 < m and m + (m + 2) // 2 <= babies and near <= giants * m
assert 1 <= top and 0 < beta and 16 * sigma <= tau and tau <= 1 / 4 and 3 * tau ** 2 <= 1 / real(10) ** places
assert all(
    2 <= alphaAt(r) + betaAt(r) * real(near) ** 2
    and all(0 < plain(r, 0, k) + slack(r) * plain(r, 1, k) for k in range(near + 1))
    and show(tiny(0)) < show(slack(r) * plain(r, 1, giants * m))
    and tiny(0) + tiny(1) < slack(r) * (plain(r, 1, giants * m + 1) - plain(r, 1, giants * m))
    for r in range(3))
```

The certificate's arrays, by value or by size: drop: 476.

The calls to `show` printed:

```text
[8.820436453759104528132107e-503028 +/- 4.24e-503053]
[4.945681339952487838630840e-503126 +/- 2.72e-503151]
[8.820436453759104528132107e-503028 +/- 4.24e-503053]
[4.945681339952487838630840e-503126 +/- 2.72e-503151]
[8.820436453759104528132107e-503028 +/- 4.24e-503053]
[4.945681339952487838630840e-503126 +/- 2.72e-503151]
```

## Proof

Comments that start with `-->` or `/->` are Lean's own output: what is new in the first goal and its hypotheses before the next tactic, apart from very long entries. In them, … is a subterm that hasn't changed since that goal or hypothesis was last shown.

```lean
/-! ## 1. The partition function as a sum over paths of the electric field -/
noncomputable section
namespace Gas
open Real Set
open scoped ENNReal Nat

lemma coupling_pos : 0 < coupling := by norm_num [coupling]

/-- The integral of the squared electric field up to `L`. -/
def H {N : ℕ} (q : Fin N → ℤ) (L : ℝ) (x : Fin N → ℝ) : ℝ :=
  ∑ i, ∑ j, (q i : ℝ) * q j * (L - max (x i) (x j))

def Z {N : ℕ} (q : Fin N → ℤ) (L : ℝ) : ℝ≥0∞ :=
  ∫⁻ x in Icc (0 : Fin N → ℝ) (fun _ => L), .ofReal (exp (-coupling * H q L x))

/-- Propagation in the constant field `k`. -/
def T (k : ℤ) (f : ℝ → ℝ≥0∞) (L : ℝ) : ℝ≥0∞ :=
  ∫⁻ s in Icc 0 L, .ofReal (exp (-coupling * (k : ℝ) ^ 2 * (L - s))) * f s

def W : ℕ → ℤ → ℝ → ℝ≥0∞
  | 0, k => fun _ => if k = 0 then 1 else 0
  | N + 1, k => fun L => T k (W N (k - 1)) L + T k (W N (k + 1)) L

lemma H_shift {N : ℕ} (q : Fin N → ℤ) (L s : ℝ) (x : Fin N → ℝ) :
    H q L x = ((∑ i, q i : ℤ) : ℝ) ^ 2 * (L - s) + H q s x := by
  push_cast
  --> ⊢ H q L x = (∑ x, ↑(q x)) ^ 2 * (L - s) + H q s x
  rw [sq, Finset.sum_mul_sum]
  --> ⊢ H q L x = (∑ i, ∑ j, ↑(q i) * ↑(q j)) * (L - s) + H q s x
  simp only [H, Finset.sum_mul, ← Finset.sum_add_distrib]
  --> ⊢ ∑ i, ∑ j, ↑(q i) * ↑(q j) * (L - max (x i) (x j)) = ∑ x_1, ∑ x_2, (↑(q x_1) * ↑(q x_2) * (L - s) + ↑(q x_1) * ↑(q x_2) * (s - max (x x_1) (x x_2)))
  exact Finset.sum_congr rfl fun i _ => Finset.sum_congr rfl fun j _ => by ring

lemma ae_inj (N : ℕ) : ∀ᵐ x : Fin N → ℝ, ∀ i j, x i = x j → i = j := by
  refine ae_all_iff.2 fun i => ae_all_iff.2 fun j => ?_
  --> i j : Fin N  ⊢ ∀ᵐ (a : Fin N → ℝ), a i = a j → i = j
  by_cases h : i = j
  --> h : i = j
  · simp [h]
  --> h : ¬i = j
  have := Measure.addHaar_submodule (volume : Measure (Fin N → ℝ))
    (LinearMap.ker ((LinearMap.proj i : (Fin N → ℝ) →ₗ[ℝ] ℝ) - LinearMap.proj j)) (by
      --> ⊢ (LinearMap.proj i - LinearMap.proj j).ker ≠ ⊤
      intro e
      --> e : (LinearMap.proj i - LinearMap.proj j).ker = ⊤  ⊢ False
      have := Submodule.eq_top_iff'.1 e (Pi.single j 1)
      --> this : Pi.single j 1 ∈ (LinearMap.proj i - LinearMap.proj j).ker
      simp [h] at this)
  --> this : volume ↑(LinearMap.proj i - LinearMap.proj j).ker = 0
  refine measure_mono_null (fun x hx => ?_) this
  --> x : Fin N → ℝ;  hx : x ∈ {x | (fun a => a i = a j → i = j) x}ᶜ
  --> ⊢ x ∈ ↑(LinearMap.proj i - LinearMap.proj j).ker
  simp at hx
  --> hx : x i = x j ∧ ¬i = j
  simp [hx.1]

lemma Z_succ {N : ℕ} (q : Fin (N + 1) → ℤ) (L : ℝ) :
    Z q L = ∑ i : Fin (N + 1), T (∑ j, q j) (Z fun j => q (i.succAbove j)) L := by
  set f : (Fin (N + 1) → ℝ) → ℝ≥0∞ := fun x => .ofReal (exp (-coupling * H q L x)) with hf
  have mf : Measurable f := by simp only [hf, H]; /-> ⊢ Measurable fun x => ENNReal.ofReal (rexp (-coupling * ∑ i, ∑ j, ↑(q i) * ↑(q j) * (L - max (x i) (x j)))) -/ fun_prop
  let S (i : Fin (N + 1)) : Set (Fin (N + 1) → ℝ) := {x | x i ≤ L ∧ ∀ j, 0 ≤ x j ∧ x j ≤ x i}
  have mS (i) : MeasurableSet (S i) := by simp only [S]; /-> ⊢ MeasurableSet {x | x i ≤ L ∧ ∀ (j : Fin (N + 1)), 0 ≤ x j ∧ x j ≤ x i} -/ measurability
  have h1 : Z q L = ∑ i, ∫⁻ x, (S i).indicator f x := by
    rw [← lintegral_finsetSum _ fun i _ => mf.indicator (mS i), Z,
      ← lintegral_indicator measurableSet_Icc]
    --> ⊢ ∫⁻ (a : Fin (N + 1) → ℝ), (Icc 0 fun x => L).indicator (fun x => ENNReal.ofReal (rexp (-coupling * H q L x))) a = ∫⁻ (a : Fin (N + 1) → ℝ), ∑ b, (S b).indicator f a ∂volume
    refine lintegral_congr_ae ((ae_inj _).mono fun x hx => ?_)
    --> x : Fin (N + 1) → ℝ;  hx : ∀ (i j : Fin (N + 1)), x i = x j → i = j
    --> ⊢ (Icc 0 fun x => L).indicator … x = (fun a => ∑ b, (S b).indicator f a) x
    by_cases h : x ∈ Icc (0 : Fin (N + 1) → ℝ) (fun _ => L)
    --> h : x ∈ Icc 0 fun x => L
    · obtain ⟨i, hi⟩ := Finite.exists_max x
      --> i : Fin (N + 1);  hi : ∀ (x_1 : Fin (N + 1)), x x_1 ≤ x i
      beta_reduce
      --> ⊢ … = ∑ b, (S b).indicator f x
      rw [indicator_of_mem h, Finset.sum_eq_single i, indicator_of_mem]
      --> ⊢ x ∈ S i
      · exact ⟨h.2 i, fun j => ⟨h.1 j, hi j⟩⟩
      --> ⊢ ∀ b ∈ Finset.univ, b ≠ i → (S b).indicator f x = 0
      · exact fun j _ hj => indicator_of_notMem
          (fun e => hj (hx _ _ (le_antisymm (hi j) (e.2 i).2))) _
      --> ⊢ i ∉ Finset.univ → (S i).indicator f x = 0
      · simp
    --> h : x ∉ Icc 0 fun x => L
    · rw [indicator_of_notMem h]
      --> ⊢ 0 = (fun a => ∑ b, (S b).indicator f a) x
      exact (Finset.sum_eq_zero fun i _ => indicator_of_notMem
        (fun e : x ∈ S i => h ⟨fun j => (e.2 j).1, fun j => (e.2 j).2.trans e.1⟩) _).symm
  rw [h1]
  --> ⊢ ∑ i, ∫⁻ (x : Fin (N + 1) → ℝ), (S i).indicator f x = ∑ i, T (∑ j, q j) (Z fun j => q (i.succAbove j)) L
  refine Finset.sum_congr rfl fun i _ => ?_
  --> i : Fin (N + 1);  x✝ : i ∈ Finset.univ
  --> ⊢ ∫⁻ (x : Fin (N + 1) → ℝ), (S i).indicator f x = T (∑ j, q j) (Z fun j => q (i.succAbove j)) L
  have mp := (volume_preserving_piFinSuccAbove (fun _ : Fin (N + 1) => ℝ) i).symm
  --> mp : MeasurePreserving (⇑(MeasurableEquiv.piFinSuccAbove (fun x => ℝ) i).symm) volume volume
  rw [← mp.lintegral_comp (mf.indicator (mS i)), Measure.volume_eq_prod,
    lintegral_prod _ (by exact ((mf.indicator (mS i)).comp mp.measurable).aemeasurable), T,
    ← lintegral_indicator measurableSet_Icc]
  --> ⊢ ∫⁻ (x : ℝ) (y : Fin N → ℝ), (S i).indicator f ((MeasurableEquiv.piFinSuccAbove (fun x => ℝ) i).symm (x, y)) = ∫⁻ (a : ℝ), (Icc 0 L).indicator (fun s => ENNReal.ofReal (rexp (-coupling * ↑(∑ j, q j) ^ 2 * (L - s))) * Z (fun j => q (i.succAbove j)) s) a
  refine lintegral_congr fun s => ?_
  --> s : ℝ  ⊢ ∫⁻ (y : Fin N → ℝ), (S i).indicator f (… (s, y)) = (Icc 0 L).indicator … s
  change ∫⁻ y, (S i).indicator f (i.insertNth s y) = _
  --> ⊢ ∫⁻ (y : Fin N → ℝ), (S i).indicator f (i.insertNth s y) = …
  have mem (y : Fin N → ℝ) :
      i.insertNth s y ∈ S i ↔ s ∈ Icc 0 L ∧ y ∈ Icc (0 : Fin N → ℝ) (fun _ => s) := by
    simp only [S, mem_ofPred_eq]
    --> ⊢ (i.insertNth s y i ≤ L ∧ ∀ (j : Fin (N + 1)), 0 ≤ i.insertNth s y j ∧ i.insertNth s y j ≤ i.insertNth s y i) ↔ s ∈ Icc 0 L ∧ y ∈ Icc 0 fun x => s
    rw [Fin.forall_iff_succAbove i]
    --> ⊢ (i.insertNth s y i ≤ L ∧ (0 ≤ i.insertNth s y i ∧ i.insertNth s y i ≤ i.insertNth s y i) ∧ ∀ (i_1 : Fin N), 0 ≤ i.insertNth s y (i.succAbove i_1) ∧ i.insertNth s y (i.succAbove i_1) ≤ i.insertNth s y i) ↔ s ∈ Icc 0 L ∧ y ∈ Icc 0 fun x => s
    simp [Pi.le_def, forall_and]
    --> ⊢ (s ≤ L ∧ 0 ≤ s ∧ (∀ (x : Fin N), 0 ≤ y x) ∧ ∀ (x : Fin N), y x ≤ s) ↔ (0 ≤ s ∧ s ≤ L) ∧ (∀ (x : Fin N), 0 ≤ y x) ∧ ∀ (x : Fin N), y x ≤ s
    tauto
  --> mem : ∀ (y : Fin N → ℝ), i.insertNth s y ∈ S i ↔ s ∈ Icc 0 L ∧ y ∈ Icc 0 fun x => s
  by_cases hs : s ∈ Icc 0 L
  --> hs : s ∈ Icc 0 L
  · rw [indicator_of_mem hs, Z, ← lintegral_const_mul' _ _ ENNReal.ofReal_ne_top,
      ← lintegral_indicator measurableSet_Icc]
    --> ⊢ … = ∫⁻ (a : Fin N → ℝ), (Icc 0 fun x => s).indicator (fun a => … * ENNReal.ofReal (rexp (-coupling * H (fun j => q (i.succAbove j)) s a))) a
    refine lintegral_congr fun y => ?_
    --> y : Fin N → ℝ  ⊢ (S i).indicator f (i.insertNth s y) = (Icc 0 fun x => s).indicator … y
    by_cases hy : y ∈ Icc (0 : Fin N → ℝ) (fun _ => s)
    --> hy : y ∈ Icc 0 fun x => s
    · have hy' : ∀ j, y j ≤ s := hy.2
      have : H q s (i.insertNth s y) = H (fun j => q (i.succAbove j)) s y := by
        simp [H, Fin.sum_univ_succAbove _ i, hy']
      rw [indicator_of_mem hy, indicator_of_mem ((mem y).2 ⟨hs, hy⟩),
        ← ENNReal.ofReal_mul (exp_pos _).le, ← exp_add]
      --> ⊢ f (i.insertNth s y) = ENNReal.ofReal (rexp (-coupling * ↑(∑ j, q j) ^ 2 * (L - s) + -coupling * H (fun j => q (i.succAbove j)) s y))
      simp only [hf]
      --> ⊢ ENNReal.ofReal (rexp (-coupling * H q L (i.insertNth s y))) = …
      rw [H_shift q L s, this]
      --> ⊢ ENNReal.ofReal (rexp (-coupling * (↑(∑ i, q i) ^ 2 * (L - s) + H (fun j => q (i.succAbove j)) s y))) = …
      congr 2
      --> ⊢ -coupling * … = … + …
      ring
    --> hy : y ∉ Icc 0 fun x => s
    · rw [indicator_of_notMem hy, indicator_of_notMem fun e => hy ((mem y).1 e).2]
  --> hs : s ∉ Icc 0 L
  · rw [indicator_of_notMem hs]
    --> ⊢ ∫⁻ (y : Fin N → ℝ), (S i).indicator f (i.insertNth s y) = 0
    simp [fun y => indicator_of_notMem (fun e => hs ((mem y).1 e).1) f]

lemma W_zero (N : ℕ) (k : ℤ) (h : (N : ℤ) < k ∨ k < -N ∨ (N + k) % 2 = 1) : W N k = 0 := by
  induction N generalizing k with
  --> h : ↑0 < k ∨ k < -↑0 ∨ (↑0 + k) % 2 = 1  ⊢ W 0 k = 0
  | zero => ext L; /-> L : ℝ  ⊢ W 0 k L = 0 L -/ simp [W, show k ≠ 0 by omega]
  --> ih : ∀ (k : ℤ), ↑N < k ∨ k < -↑N ∨ (↑N + k) % 2 = 1 → W N k = 0
  --> h : ↑(N + 1) < k ∨ k < -↑(N + 1) ∨ (↑(N + 1) + k) % 2 = 1  ⊢ W (N + 1) k = 0
  | succ N ih => ext L; /-> L : ℝ  ⊢ W (N + 1) k L = 0 L -/ simp [W, ih (k - 1) (by omega), ih (k + 1) (by omega), T]

lemma T_mul (k : ℤ) (c : ℕ) (f : ℝ → ℝ≥0∞) (L : ℝ) : T k (fun s => c * f s) L = c * T k f L := by
  rw [T, T, ← lintegral_const_mul' _ _ (by simp)]
  --> ⊢ ∫⁻ (s : ℝ) in Icc 0 L, ENNReal.ofReal (rexp (-coupling * ↑k ^ 2 * (L - s))) * (↑c * f s) = ∫⁻ (a : ℝ) in Icc 0 L, ↑c * (ENNReal.ofReal (rexp (-coupling * ↑k ^ 2 * (L - a))) * f a)
  exact lintegral_congr fun s => by ring

lemma Z_eq (N : ℕ) (q : Fin N → ℤ) (a b : ℕ) (hq : ∀ i, q i = 1 ∨ q i = -1) (hN : a + b = N)
    (hs : ∑ i, q i = a - b) : Z q = fun L => ((a ! * b ! : ℕ) : ℝ≥0∞) * W N (a - b) L := by
  induction N generalizing a b with
  | zero =>
    --> q : Fin 0 → ℤ;  hq : ∀ (i : Fin 0), q i = 1 ∨ q i = -1;  hN : a + b = 0
    --> ⊢ Z q = fun L => ↑(a ! * b !) * W 0 (↑a - ↑b) L
    obtain ⟨rfl, rfl⟩ : a = 0 ∧ b = 0 := by omega
    --> ⊢ Z q = fun L => ↑(0! * 0!) * W 0 (↑0 - ↑0) L
    ext L
    --> L : ℝ  ⊢ Z q L = ↑(0! * 0!) * W 0 (↑0 - ↑0) L
    simp [Z, H, W, volume_Icc_pi]
  | succ N ih =>
    --> ih : ∀ (q : Fin N → ℤ) (a b : ℕ), (∀ (i : Fin N), q i = 1 ∨ q i = -1) → a + b = N → ∑ i, q i = ↑a - ↑b → Z q = fun L => ↑(a ! * b !) * W N (↑a - ↑b) L
    --> q : Fin (N + 1) → ℤ;  hq : ∀ (i : Fin (N + 1)), q i = 1 ∨ q i = -1;  hN : a + b = N + 1
    --> ⊢ Z q = fun L => ↑(a ! * b !) * W (N + 1) (↑a - ↑b) L
    ext L
    --> L : ℝ  ⊢ Z q L = ↑(a ! * b !) * W (N + 1) (↑a - ↑b) L
    set A := Finset.univ.filter fun i => q i = 1
    set B := Finset.univ.filter fun i => ¬q i = 1
    have qA : ∀ i ∈ A, q i = 1 := by simp [A]
    have qB : ∀ i ∈ B, q i = -1 := fun i hi => (hq i).resolve_left (by simpa [B] using hi)
    have c1 : A.card + B.card = N + 1 := by
      rw [Finset.card_filter_add_card_filter_not]; /-> ⊢ Finset.univ.card = N + 1 -/ simp
    have c2 : ∑ i ∈ A, q i + ∑ i ∈ B, q i = a - b := by
      rw [Finset.sum_filter_add_sum_filter_not, hs]
    rw [Finset.sum_congr rfl qA, Finset.sum_congr rfl qB] at c2
    --> c2 : ∑ x ∈ A, 1 + ∑ x ∈ B, -1 = ↑a - ↑b
    simp only [Finset.sum_const, nsmul_eq_mul] at c2
    --> c2 : ↑A.card * 1 + ↑B.card * -1 = ↑a - ↑b
    have eA : ∑ i ∈ A, T (a - b) (Z fun j => q (i.succAbove j)) L =
        (a ! * b ! : ℕ) * T (a - b) (W N (a - b - 1)) L := by
      rcases a with _ | a
      --> hN : 0 + b = N + 1;  hs : ∑ i, q i = ↑0 - ↑b;  c2 : ↑A.card * 1 + ↑B.card * -1 = ↑0 - ↑b
      --> ⊢ ∑ i ∈ A, T (↑0 - ↑b) (Z fun j => q (i.succAbove j)) L = ↑(0! * b !) * T (↑0 - ↑b) (W N (↑0 - ↑b - 1)) L
      · rw [Finset.card_eq_zero.1 (show A.card = 0 by omega), W_zero N _ (by omega)]; /-> ⊢ ∑ i ∈ ∅, T (↑0 - ↑b) (Z fun j => q (i.succAbove j)) L = ↑(0! * b !) * T (↑0 - ↑b) 0 L -/ simp [T]
      --> hN : a + 1 + b = N + 1;  hs : ∑ i, q i = ↑(a + 1) - ↑b
      --> c2 : ↑A.card * 1 + ↑B.card * -1 = ↑(a + 1) - ↑b
      --> ⊢ ∑ i ∈ A, T (↑(a + 1) - ↑b) (Z fun j => q (i.succAbove j)) L = ↑((a + 1)! * b !) * T (↑(a + 1) - ↑b) (W N (↑(a + 1) - ↑b - 1)) L
      rw [Finset.sum_congr rfl fun i hi => by
        --> i : Fin (N + 1);  hi : i ∈ A  ⊢ T (↑(a + 1) - ↑b) (Z fun j => q (i.succAbove j)) L = ?m.339 i
        rw [ih _ a b (fun j => hq _) (by omega) (by
          --> ⊢ ∑ i_1, q (i.succAbove i_1) = ↑a - ↑b
          have := Fin.sum_univ_succAbove q i; have := qA i hi; omega), T_mul]]
      --> ⊢ ∑ i ∈ A, ↑(a ! * b !) * T (↑(a + 1) - ↑b) (W N (↑a - ↑b)) L = …
      rw [Finset.sum_const, show A.card = a + 1 by omega, Nat.factorial_succ,
        show ((a + 1 : ℕ) : ℤ) - b - 1 = a - b by omega]
      --> ⊢ (a + 1) • (↑(a ! * b !) * T (↑(a + 1) - ↑b) (W N (↑a - ↑b)) L) = ↑((a + 1) * a ! * b !) * T (↑(a + 1) - ↑b) (W N (↑a - ↑b)) L
      simp [mul_assoc]
    have eB : ∑ i ∈ B, T (a - b) (Z fun j => q (i.succAbove j)) L =
        (a ! * b ! : ℕ) * T (a - b) (W N (a - b + 1)) L := by
      rcases b with _ | b
      --> hN : a + 0 = N + 1;  hs : ∑ i, q i = ↑a - ↑0;  c2 : ↑A.card * 1 + ↑B.card * -1 = ↑a - ↑0
      --> eA : ∑ i ∈ A, T (↑a - ↑0) (Z fun j => q (i.succAbove j)) L = ↑(a ! * 0!) * T (↑a - ↑0) (W N (↑a - ↑0 - 1)) L
      --> ⊢ ∑ i ∈ B, T (↑a - ↑0) (Z fun j => q (i.succAbove j)) L = ↑(a ! * 0!) * T (↑a - ↑0) (W N (↑a - ↑0 + 1)) L
      · rw [Finset.card_eq_zero.1 (show B.card = 0 by omega), W_zero N _ (by omega)]; /-> ⊢ ∑ i ∈ ∅, T (↑a - ↑0) (Z fun j => q (i.succAbove j)) L = ↑(a ! * 0!) * T (↑a - ↑0) 0 L -/ simp [T]
      --> hN : a + (b + 1) = N + 1;  hs : ∑ i, q i = ↑a - ↑(b + 1)
      --> c2 : ↑A.card * 1 + ↑B.card * -1 = ↑a - ↑(b + 1)
      --> eA : ∑ i ∈ A, T (↑a - ↑(b + 1)) (Z fun j => q (i.succAbove j)) L = ↑(a ! * (b + 1)!) * T (↑a - ↑(b + 1)) (W N (↑a - ↑(b + 1) - 1)) L
      --> ⊢ ∑ i ∈ B, T (↑a - ↑(b + 1)) (Z fun j => q (i.succAbove j)) L = ↑(a ! * (b + 1)!) * T (↑a - ↑(b + 1)) (W N (↑a - ↑(b + 1) + 1)) L
      rw [Finset.sum_congr rfl fun i hi => by
        --> i : Fin (N + 1);  hi : i ∈ B  ⊢ T (↑a - ↑(b + 1)) (Z fun j => q (i.succAbove j)) L = ?m.519 i
        rw [ih _ a b (fun j => hq _) (by omega) (by
          --> ⊢ ∑ i_1, q (i.succAbove i_1) = ↑a - ↑b
          have := Fin.sum_univ_succAbove q i; have := qB i hi; omega), T_mul]]
      --> ⊢ ∑ i ∈ B, ↑(a ! * b !) * T (↑a - ↑(b + 1)) (W N (↑a - ↑b)) L = …
      rw [Finset.sum_const, show B.card = b + 1 by omega, Nat.factorial_succ,
        show (a : ℤ) - (b + 1 : ℕ) + 1 = a - b by omega, nsmul_eq_mul]
      --> ⊢ ↑(b + 1) * (↑(a ! * b !) * T (↑a - ↑(b + 1)) (W N (↑a - ↑b)) L) = ↑(a ! * ((b + 1) * b !)) * T (↑a - ↑(b + 1)) (W N (↑a - ↑b)) L
      push_cast
      --> ⊢ (↑b + 1) * (↑a ! * ↑b ! * T (↑a - (↑b + 1)) (W N (↑a - ↑b)) L) = ↑a ! * ((↑b + 1) * ↑b !) * T (↑a - (↑b + 1)) (W N (↑a - ↑b)) L
      ring
    rw [Z_succ, hs, ← Finset.sum_filter_add_sum_filter_not _ fun i => q i = 1, eA, eB, W, mul_add]

lemma H_energy (N : ℕ) (L : ℝ) (x : Fin N → ℝ) (h : ∑ i : Fin N, (-1 : ℝ) ^ i.val = 0) :
    coupling * H (fun i => (-1) ^ i.val) L x = energy x := by
  let g (i j : Fin N) : ℝ := if j < i then (-1) ^ (i.val + j.val) * |x i - x j| else 0
  let u (i : Fin N) : ℝ := (-1) ^ i.val * (L - x i) / 2
  have e (i j : Fin N) : (-1 : ℝ) ^ i.val * (-1) ^ j.val * (L - max (x i) (x j)) =
      u i * (-1) ^ j.val + (-1) ^ i.val * u j - g i j / 2 - g j i / 2 := by
    have m : max (x i) (x j) = (x i + x j + |x i - x j|) / 2 := by grind
    rcases lt_trichotomy i j with c | rfl | c
    --> c : i < j
    · simp [g, u, c, c.not_gt, m, abs_sub_comm (x j)]; /-> ⊢ (-1) ^ ↑i * (-1) ^ ↑j * (L - (x i + x j + |x i - x j|) / 2) = (-1) ^ ↑i * (L - x i) / 2 * (-1) ^ ↑j + (-1) ^ ↑i * ((-1) ^ ↑j * (L - x j) / 2) - (-1) ^ (↑j + ↑i) * |x i - x j| / 2 -/ ring
    --> m : max (x i) (x i) = (x i + x i + |x i - x i|) / 2
    --> ⊢ (-1) ^ ↑i * (-1) ^ ↑i * (L - max (x i) (x i)) = u i * (-1) ^ ↑i + (-1) ^ ↑i * u i - g i i / 2 - g i i / 2
    · simp [g, u]; /-> ⊢ (-1) ^ ↑i * (-1) ^ ↑i * (L - x i) = (-1) ^ ↑i * (L - x i) / 2 * (-1) ^ ↑i + (-1) ^ ↑i * ((-1) ^ ↑i * (L - x i) / 2) -/ ring
    --> c : j < i
    · simp [g, u, c, c.not_gt, m]; /-> ⊢ (-1) ^ ↑i * (-1) ^ ↑j * (L - (x i + x j + |x i - x j|) / 2) = (-1) ^ ↑i * (L - x i) / 2 * (-1) ^ ↑j + (-1) ^ ↑i * ((-1) ^ ↑j * (L - x j) / 2) - (-1) ^ (↑i + ↑j) * |x i - x j| / 2 -/ ring
  have e2 : energy x = -coupling * ∑ i, ∑ j, g i j := by
    simp only [energy, g, ← Finset.sum_filter, Finset.filter_gt_eq_Iio]
  rw [e2, H]
  --> ⊢ coupling * ∑ i, ∑ j, ↑((-1) ^ ↑i) * ↑((-1) ^ ↑j) * (L - max (x i) (x j)) = -coupling * ∑ i, ∑ j, g i j
  push_cast
  --> ⊢ coupling * ∑ x_1, ∑ x_2, (-1) ^ ↑x_1 * (-1) ^ ↑x_2 * (L - max (x x_1) (x x_2)) = -coupling * ∑ i, ∑ j, g i j
  simp only [e, Finset.sum_sub_distrib, Finset.sum_add_distrib, ← Finset.sum_mul_sum, h,
    ← Finset.sum_div]
  --> ⊢ coupling * ((∑ i, u i) * 0 + 0 * ∑ i, u i - (∑ i, ∑ i_1, g i i_1) / 2 - (∑ i, ∑ i_1, g i_1 i) / 2) = -coupling * ∑ i, ∑ j, g i j
  rw [Finset.sum_comm (f := fun i j => g j i)]
  --> ⊢ coupling * (… - (∑ y, ∑ x, g y x) / 2) = -coupling * ∑ i, ∑ j, g i j
  ring

/-- The mean Boltzmann factor on a line of length `L`. -/
def Φ (N : ℕ) (L : ℝ) : ℝ := ∫ x in Icc (0 : Fin N → ℝ) 1, exp (-(L * energy x))

@[fun_prop] lemma energy_cont (N : ℕ) : Continuous (energy (N := N)) := by unfold energy; /-> ⊢ Continuous fun x => -coupling * ∑ i, ∑ j < i, (-1) ^ (↑i + ↑j) * |x i - x j| -/ fun_prop

lemma Φ_scale (N : ℕ) {L : ℝ} (hL : 0 < L) :
    ∫ x in Icc (0 : Fin N → ℝ) (fun _ => L), exp (-energy x) = L ^ N * Φ N L := by
  have h := Measure.setIntegral_comp_smul_of_pos volume (fun x : Fin N → ℝ => exp (-energy x))
    (Icc 0 1) hL
  --> h : ∫ (x : Fin N → ℝ) in Icc 0 1, rexp (-energy (L • x)) = (L ^ Module.finrank ℝ (Fin N → ℝ))⁻¹ • ∫ (x : Fin N → ℝ) in L • Icc 0 1, rexp (-energy x)
  have e (x : Fin N → ℝ) : energy (L • x) = L * energy x := by
    simp only [energy, Pi.smul_apply, smul_eq_mul, ← mul_sub, abs_mul, abs_of_pos hL,
      Finset.mul_sum]
    --> ⊢ ∑ x_1, ∑ i < x_1, -coupling * ((-1) ^ (↑x_1 + ↑i) * (L * |x x_1 - x i|)) = ∑ x_1, ∑ i < x_1, L * (-coupling * ((-1) ^ (↑x_1 + ↑i) * |x x_1 - x i|))
    exact Finset.sum_congr rfl fun i _ => Finset.sum_congr rfl fun j _ => by ring
  simp only [e, Module.finrank_fin_fun, smul_eq_mul] at h
  --> h : ∫ (x : Fin N → ℝ) in Icc 0 1, rexp (-(L * energy x)) = (L ^ N)⁻¹ * …
  rw [Φ, h, mul_inv_cancel_left₀ (by positivity)]
  --> ⊢ ∫ (x : Fin N → ℝ) in Icc 0 fun x => L, rexp (-energy x) = ∫ (x : Fin N → ℝ) in L • Icc 0 1, rexp (-energy x)
  congr 2
  --> ⊢ (Icc 0 fun x => L) = L • Icc 0 1
  ext x
  --> x : Fin N → ℝ  ⊢ (x ∈ Icc 0 fun x => L) ↔ x ∈ L • Icc 0 1
  rw [mem_smul_set_iff_inv_smul_mem₀ hL.ne']
  --> ⊢ (x ∈ Icc 0 fun x => L) ↔ L⁻¹ • x ∈ Icc 0 1
  simp [Pi.le_def, hL, inv_mul_le_iff₀]

lemma Φ_mid (N : ℕ) {L M a b : ℝ} (ha : Φ N L ≤ exp a) (hb : Φ N M ≤ exp b) :
    Φ N ((L + M) / 2) ≤ exp ((a + b) / 2) := by
  have I (L : ℝ) : IntegrableOn (fun x => exp (-(L * energy x))) (Icc (0 : Fin N → ℝ) 1) :=
    Continuous.integrableOn_Icc (by fun_prop)
  have am (u v : ℝ) : exp ((u + v) / 2) ≤ (exp u + exp v) / 2 := by
    have := sq_nonneg (exp (u / 2) - exp (v / 2))
    --> this : 0 ≤ (rexp (u / 2) - rexp (v / 2)) ^ 2
    rw [add_div, exp_add, ← add_halves u, ← add_halves v, exp_add, exp_add, add_halves, add_halves]
    --> ⊢ rexp (u / 2) * rexp (v / 2) ≤ (rexp (u / 2) * rexp (u / 2) + rexp (v / 2) * rexp (v / 2)) / 2
    linarith
  calc _ ≤ (exp ((b - a) / 2) * Φ N L + exp ((a - b) / 2) * Φ N M) / 2 := by
        simp only [Φ, ← integral_const_mul]
        --> ⊢ ∫ (x : Fin N → ℝ) in Icc 0 1, rexp (-((L + M) / 2 * energy x)) ≤ ((∫ (a_1 : Fin N → ℝ) in Icc 0 1, rexp ((b - a) / 2) * rexp (-(L * energy a_1))) + ∫ (a_1 : Fin N → ℝ) in Icc 0 1, rexp ((a - b) / 2) * rexp (-(M * energy a_1))) / 2
        rw [← integral_add ((I L).const_mul _) ((I M).const_mul _), ← integral_div]
        --> ⊢ … ≤ ∫ (a_1 : Fin N → ℝ) in Icc 0 1, (… + …) / 2
        refine integral_mono (I _) ((((I L).const_mul _).add ((I M).const_mul _)).div_const _)
          fun x => ?_
        --> x : Fin N → ℝ
        --> ⊢ rexp (-((L + M) / 2 * energy x)) ≤ (rexp ((b - a) / 2) * rexp (-(L * energy x)) + rexp ((a - b) / 2) * rexp (-(M * energy x))) / 2
        simp only [← exp_add]
        --> ⊢ rexp (-((L + M) / 2 * energy x)) ≤ (rexp ((b - a) / 2 + -(L * energy x)) + rexp ((a - b) / 2 + -(M * energy x))) / 2
        exact le_trans (le_of_eq (by congr 1; ring)) (am _ _)
    _ ≤ (exp ((b - a) / 2) * exp a + exp ((a - b) / 2) * exp b) / 2 := by gcongr
    _ = _ := by simp only [← exp_add]; /-> ⊢ (rexp ((b - a) / 2 + a) + rexp ((a - b) / 2 + b)) / 2 = rexp ((a + b) / 2) -/ ring_nf

def w (n : ℕ) (L : ℝ) : ℝ := L ^ (2 * n) * Φ (2 * n) L / (n ! : ℝ) ^ 2

lemma W_eq (n : ℕ) {L : ℝ} (hL : 0 < L) : W (2 * n) 0 L = .ofReal (w n L) := by
  have s : ∑ i : Fin (2 * n), (-1 : ℤ) ^ i.val = 0 := by
    rw [Fin.sum_univ_eq_sum_range (fun i => (-1 : ℤ) ^ i), neg_one_geom_sum]; /-> ⊢ (if Even (2 * n) then 0 else 1) = 0 -/ simp
  have h := congrFun (Z_eq (2 * n) (fun i => (-1) ^ i.val) n n (fun i => neg_one_pow_eq_or _ _)
    (by omega) (by simp [s])) L
  --> h : Z (fun i => (-1) ^ ↑i) L = ↑(n ! * n !) * W (2 * n) (↑n - ↑n) L
  simp only [Z, neg_mul, H_energy _ L _ (by exact_mod_cast s), sub_self] at h
  --> h : ∫⁻ (x : Fin (2 * n) → ℝ) in Icc 0 fun x => L, ENNReal.ofReal (rexp (-energy x)) = ↑(n ! * n !) * W (2 * n) 0 L
  rw [← ofReal_integral_eq_lintegral_ofReal (Continuous.integrableOn_Icc (by fun_prop))
    (ae_of_all _ fun _ => (exp_pos _).le), Φ_scale _ hL] at h
  --> h : ENNReal.ofReal (L ^ (2 * n) * Φ (2 * n) L) = ↑(n ! * n !) * W (2 * n) 0 L
  rw [w, ENNReal.ofReal_div_of_pos (by positivity), h, sq, ← Nat.cast_mul, ENNReal.ofReal_natCast,
    mul_comm (_ : ℝ≥0∞), ENNReal.mul_div_cancel_right (by positivity) (ENNReal.natCast_ne_top _)]

lemma T_le {p C : ℝ} (hp : 0 < p) (hC : 0 ≤ C) (k : ℤ) {f : ℝ → ℝ≥0∞}
    (h : ∀ s, 0 ≤ s → f s ≤ .ofReal (C * exp (p * s))) (L : ℝ) :
    T k f L ≤ .ofReal (C / (p + coupling * (k : ℝ) ^ 2) * exp (p * L)) := by
  have := coupling_pos
  --> this : 0 < coupling
  have ha : 0 < p + coupling * (k : ℝ) ^ 2 := by positivity
  calc _ ≤ ∫⁻ s in Icc 0 L, .ofReal (C * exp (-coupling * (k : ℝ) ^ 2 * L) *
        exp ((p + coupling * (k : ℝ) ^ 2) * s)) := by
        refine setLIntegral_mono' measurableSet_Icc fun s hs => ?_
        --> s : ℝ;  hs : s ∈ Icc 0 L  ⊢ ENNReal.ofReal (rexp (-coupling * ↑k ^ 2 * (L - s))) * f s ≤ …
        grw [h s hs.1, ← ENNReal.ofReal_mul (exp_pos _).le]
        --> ⊢ ENNReal.ofReal (rexp (-coupling * ↑k ^ 2 * (L - s)) * (C * rexp (p * s))) ≤ …
        rw [mul_left_comm, mul_assoc C, ← exp_add, ← exp_add]
        --> ⊢ ENNReal.ofReal (C * rexp (-coupling * ↑k ^ 2 * (L - s) + p * s)) ≤ ENNReal.ofReal (C * rexp (-coupling * ↑k ^ 2 * L + (p + coupling * ↑k ^ 2) * s))
        exact le_of_eq (by congr 3; /-> ⊢ -coupling * ↑k ^ 2 * (L - s) + p * s = -coupling * ↑k ^ 2 * L + (p + coupling * ↑k ^ 2) * s -/ ring)
    _ ≤ _ := lintegral_mono_set Icc_subset_Iic_self
    _ = _ := by
        rw [← ofReal_integral_eq_lintegral_ofReal ((integrableOn_exp_mul_Iic ha L).const_mul _)
          (ae_of_all _ fun _ => by simp only [Pi.zero_apply]; positivity), integral_const_mul,
          integral_exp_mul_Iic ha, ← mul_div_assoc, mul_assoc, ← exp_add, div_mul_eq_mul_div]
        --> ⊢ ENNReal.ofReal (C * rexp (-coupling * ↑k ^ 2 * L + (p + coupling * ↑k ^ 2) * L) / (p + coupling * ↑k ^ 2)) = ENNReal.ofReal (C * rexp (p * L) / (p + coupling * ↑k ^ 2))
        congr 4; /-> ⊢ -coupling * ↑k ^ 2 * L + (p + coupling * ↑k ^ 2) * L = p * L -/ ring

lemma W_le {p z : ℝ} (hp : 0 < p) (hz : 0 < z) (ψ : ℤ → ℝ) (h0 : ψ 0 = 1) (h1 : ∀ k, 0 ≤ ψ k)
    (h : ∀ k, z * (ψ (k - 1) + ψ (k + 1)) ≤ (p + coupling * (k : ℝ) ^ 2) * ψ k) (N : ℕ) (k : ℤ)
    (L : ℝ) (hL : 0 ≤ L) : W N k L ≤ .ofReal (ψ k / z ^ N * exp (p * L)) := by
  have := coupling_pos
  --> this : 0 < coupling
  induction N generalizing k L with
  | zero =>
    --> ⊢ W 0 k L ≤ ENNReal.ofReal (ψ k / z ^ 0 * rexp (p * L))
    by_cases hk : k = 0 <;> simp [W, hk, h0]
    --> hk : k = 0  ⊢ 0 ≤ p * L
    positivity
  | succ N ih =>
    --> ih : ∀ (k : ℤ) (L : ℝ), 0 ≤ L → W N k L ≤ ENNReal.ofReal (ψ k / z ^ N * rexp (p * L))
    --> ⊢ W (N + 1) k L ≤ ENNReal.ofReal (ψ k / z ^ (N + 1) * rexp (p * L))
    have a := h1 (k - 1)
    --> a : 0 ≤ ψ (k - 1)
    have b := h1 (k + 1)
    --> b : 0 ≤ ψ (k + 1)
    simp only [W]
    --> ⊢ T k (W N (k - 1)) L + T k (W N (k + 1)) L ≤ ENNReal.ofReal (ψ k / z ^ (N + 1) * rexp (p * L))
    grw [T_le hp (by positivity) k (ih (k - 1)), T_le hp (by positivity) k (ih (k + 1))]
    --> ⊢ ENNReal.ofReal (ψ (k - 1) / z ^ N / (p + coupling * ↑k ^ 2) * rexp (p * L)) + ENNReal.ofReal (ψ (k + 1) / z ^ N / (p + coupling * ↑k ^ 2) * rexp (p * L)) ≤ …
    rw [← ENNReal.ofReal_add (by positivity) (by positivity), ← add_mul]
    --> ⊢ ENNReal.ofReal ((… + …) * rexp (p * L)) ≤ …
    gcongr
    --> ⊢ ψ (k - 1) / z ^ N / (p + coupling * ↑k ^ 2) + ψ (k + 1) / z ^ N / (p + coupling * ↑k ^ 2) ≤ ψ k / z ^ (N + 1)
    rw [pow_succ z]
    --> ⊢ ψ (k - 1) / z ^ N / (p + coupling * ↑k ^ 2) + ψ (k + 1) / z ^ N / (p + coupling * ↑k ^ 2) ≤ ψ k / (z ^ N * z)
    field_simp
    --> ⊢ (ψ (k - 1) + ψ (k + 1)) * z ≤ (p + coupling * ↑k ^ 2) * ψ k
    linarith [h k]

def Lap (p : ℝ) (f : ℝ → ℝ≥0∞) : ℝ≥0∞ := ∫⁻ L in Ici 0, .ofReal (exp (-p * L)) * f L

lemma T_ite (k : ℤ) (f : ℝ → ℝ≥0∞) : T k f = fun L => ∫⁻ s in Ici 0,
    if s ≤ L then .ofReal (exp (-coupling * (k : ℝ) ^ 2 * (L - s))) * f s else 0 := by
  ext L
  --> L : ℝ
  --> ⊢ T k f L = ∫⁻ (s : ℝ) in Ici 0, if s ≤ L then ENNReal.ofReal (rexp (-coupling * ↑k ^ 2 * (L - s))) * f s else 0
  rw [T, ← Iic_inter_Ici, ← setLIntegral_indicator measurableSet_Iic]
  --> ⊢ ∫⁻ (a : ℝ) in Ici 0, (Iic L).indicator (fun s => …) a = ∫⁻ (s : ℝ) in Ici 0, if s ≤ L then ENNReal.ofReal (rexp (-coupling * ↑k ^ 2 * (L - s))) * f s else 0
  simp [indicator]

lemma T_meas (k : ℤ) {f : ℝ → ℝ≥0∞} (hf : Measurable f) : Measurable (T k f) := by
  rw [T_ite]
  --> ⊢ Measurable fun L => ∫⁻ (s : ℝ) in Ici 0, if s ≤ L then ENNReal.ofReal (rexp (-coupling * ↑k ^ 2 * (L - s))) * f s else 0
  exact Measurable.lintegral_prod_right
    (Measurable.ite (measurableSet_le measurable_snd measurable_fst) (by fun_prop) measurable_const)

lemma W_meas (N : ℕ) (k : ℤ) : Measurable (W N k) := by
  induction N generalizing k with
  --> ⊢ Measurable (W 0 k)
  | zero => exact measurable_const
  --> ih : ∀ (k : ℤ), Measurable (W N k)  ⊢ Measurable (W (N + 1) k)
  | succ N ih => exact (T_meas _ (ih _)).add (T_meas _ (ih _))

lemma lint_exp {a : ℝ} (ha : 0 < a) (s : ℝ) :
    ∫⁻ L in Ici s, .ofReal (exp (-a * L)) = .ofReal (exp (-a * s) / a) := by
  rw [← restrict_Ioi_eq_restrict_Ici, ← ofReal_integral_eq_lintegral_ofReal
    (integrableOn_exp_mul_Ioi (by linarith) s) (ae_of_all _ fun _ => (exp_pos _).le),
    integral_exp_mul_Ioi (by linarith), neg_div_neg_eq]

lemma Lap_T {p : ℝ} (hp : 0 < p) (k : ℤ) {f : ℝ → ℝ≥0∞} (hf : Measurable f) :
    .ofReal (p + coupling * (k : ℝ) ^ 2) * Lap p (T k f) = Lap p f := by
  have := coupling_pos
  --> this : 0 < coupling
  have ha : 0 < p + coupling * (k : ℝ) ^ 2 := by positivity
  rw [Lap, T_ite]
  --> ⊢ … * ∫⁻ (L : ℝ) in Ici 0, ENNReal.ofReal (rexp (-p * L)) * (fun L => ∫⁻ (s : ℝ) in Ici 0, if s ≤ L then ENNReal.ofReal (rexp (-coupling * ↑k ^ 2 * (L - s))) * f s else 0) L = Lap p f
  conv_lhs => arg 2; simp only [← lintegral_const_mul' _ _ ENNReal.ofReal_ne_top]
  --> ⊢ (… * ∫⁻ (L : ℝ) (a : ℝ) in Ici 0, ENNReal.ofReal (rexp (-p * L)) * if a ≤ L then ENNReal.ofReal (rexp (-coupling * ↑k ^ 2 * (L - a))) * f a else 0) = Lap p f
  rw [lintegral_lintegral_swap, ← lintegral_const_mul' _ _ ENNReal.ofReal_ne_top]
  swap
  --> ⊢ AEMeasurable (Function.uncurry fun L a => …) ((volume.restrict (Ici 0)).prod (volume.restrict (Ici 0)))
  · exact (Measurable.mul (by fun_prop) (Measurable.ite
      (measurableSet_le measurable_snd measurable_fst) (by fun_prop) measurable_const)).aemeasurable
  --> ⊢ (∫⁻ (a : ℝ) in Ici 0, … * ∫⁻ (x : ℝ) in Ici 0, ENNReal.ofReal (rexp (-p * x)) * if a ≤ x then ENNReal.ofReal (rexp (-coupling * ↑k ^ 2 * (x - a))) * f a else 0) = Lap p f
  refine setLIntegral_congr_fun measurableSet_Ici fun s hs => ?_
  --> s : ℝ;  hs : s ∈ Ici 0
  --> ⊢ (… * ∫⁻ (x : ℝ) in Ici 0, ENNReal.ofReal (rexp (-p * x)) * if s ≤ x then ENNReal.ofReal (rexp (-coupling * ↑k ^ 2 * (x - s))) * f s else 0) = ENNReal.ofReal (rexp (-p * s)) * f s
  have e (L : ℝ) : .ofReal (exp (-p * L)) *
      (if s ≤ L then .ofReal (exp (-coupling * (k : ℝ) ^ 2 * (L - s))) * f s else 0) =
      (Ici s).indicator (fun L => .ofReal (exp (-(p + coupling * (k : ℝ) ^ 2) * L)) *
        (.ofReal (exp (coupling * (k : ℝ) ^ 2 * s)) * f s)) L := by
    simp only [indicator, mem_Ici]
    --> ⊢ … = if s ≤ L then … else 0
    split_ifs
    --> h✝ : s ≤ L  ⊢ ENNReal.ofReal (rexp (-p * L)) * (… * f s) = …
    · simp only [← mul_assoc, ← ENNReal.ofReal_mul (exp_pos _).le, ← exp_add]
      --> ⊢ ENNReal.ofReal (rexp (-p * L + -coupling * ↑k ^ 2 * (L - s))) * f s = ENNReal.ofReal (rexp (-(p + coupling * ↑k ^ 2) * L + coupling * ↑k ^ 2 * s)) * f s
      congr 3; /-> ⊢ -p * L + -coupling * ↑k ^ 2 * (L - s) = -(p + coupling * ↑k ^ 2) * L + coupling * ↑k ^ 2 * s -/ ring
    --> h✝ : ¬s ≤ L  ⊢ ENNReal.ofReal (rexp (-p * L)) * 0 = 0
    · simp
  simp only [e]
  --> ⊢ … * ∫⁻ (x : ℝ) in Ici 0, (Ici s).indicator (fun L => ENNReal.ofReal (rexp (-(p + coupling * ↑k ^ 2) * L)) * (ENNReal.ofReal (rexp (coupling * ↑k ^ 2 * s)) * f s)) x = …
  rw [setLIntegral_indicator measurableSet_Ici, Ici_inter_Ici, max_eq_left hs,
    lintegral_mul_const _ (by fun_prop), lint_exp ha, ← mul_assoc, ← ENNReal.ofReal_mul ha.le,
    mul_div_cancel₀ _ ha.ne', ← mul_assoc, ← ENNReal.ofReal_mul (exp_pos _).le, ← exp_add]
  --> ⊢ ENNReal.ofReal (rexp (-(p + coupling * ↑k ^ 2) * s + coupling * ↑k ^ 2 * s)) * f s = …
  congr 3; /-> ⊢ -(p + coupling * ↑k ^ 2) * s + coupling * ↑k ^ 2 * s = -p * s -/ ring

end Gas
end

/-! ## 2. Positive supersolutions of Mathieu's recurrence determine the free energy -/
noncomputable section
namespace Gas
open Real Set Filter
open scoped ENNReal Nat

/-- Mathieu's recurrence has a positive even supersolution. -/
def Super (α β : ℝ) : Prop := ∃ ψ : ℕ → ℝ, (∀ k, 0 < ψ k) ∧ 2 * ψ 1 ≤ α * ψ 0 ∧
  ∀ k, ψ k + ψ (k + 2) ≤ (α + β * ((k : ℝ) + 1) ^ 2) * ψ (k + 1)

lemma Super.mono {α α' β : ℝ} (h : Super α β) (l : α ≤ α') : Super α' β := by
  obtain ⟨ψ, a, b, c⟩ := h
  --> ψ : ℕ → ℝ;  a : ∀ (k : ℕ), 0 < ψ k;  b : 2 * ψ 1 ≤ α * ψ 0
  --> c : ∀ (k : ℕ), ψ k + ψ (k + 2) ≤ (α + β * (↑k + 1) ^ 2) * ψ (k + 1)
  exact ⟨ψ, a, by nlinarith [a 0], fun k => by nlinarith [a (k + 1), c k]⟩

def Bnd (p x : ℝ) : Prop := ∀ᶠ n : ℕ in atTop, ∀ L > 0, w n L ≤ exp (p * L - 2 * n * x)

lemma bnd_of_super {p z x : ℝ} (hz : 0 < z) (h : Super (p / z) (coupling / z)) (hx : x ≤ log z) :
    0 < p ∧ Bnd p x := by
  obtain ⟨ψ, a, b, c⟩ := h
  --> ψ : ℕ → ℝ;  a : ∀ (k : ℕ), 0 < ψ k;  b : 2 * ψ 1 ≤ p / z * ψ 0
  --> c : ∀ (k : ℕ), ψ k + ψ (k + 2) ≤ (p / z + coupling / z * (↑k + 1) ^ 2) * ψ (k + 1)
  have hp : 0 < p := (div_pos_iff_of_pos_right hz).1 (by nlinarith [a 0, a 1])
  refine ⟨hp, .of_forall fun n L hL => ?_⟩
  --> n : ℕ;  L : ℝ;  hL : L > 0  ⊢ w n L ≤ rexp (p * L - 2 * ↑n * x)
  have a0 := a 0
  --> a0 : 0 < ψ 0
  have := W_le hp hz (fun k => ψ k.natAbs / ψ 0) (by simp [a0.ne'])
    (fun k => (div_pos (a _) a0).le) (fun k => by
      --> k : ℤ
      --> ⊢ z * (ψ (k - 1).natAbs / ψ 0 + ψ (k + 1).natAbs / ψ 0) ≤ (p + coupling * ↑k ^ 2) * (ψ k.natAbs / ψ 0)
      rw [← add_div, ← mul_div_assoc, ← mul_div_assoc]
      --> ⊢ z * (ψ (k - 1).natAbs + ψ (k + 1).natAbs) / ψ 0 ≤ (p + coupling * ↑k ^ 2) * ψ k.natAbs / ψ 0
      refine div_le_div_of_nonneg_right ?_ a0.le
      --> ⊢ z * (ψ (k - 1).natAbs + ψ (k + 1).natAbs) ≤ (p + coupling * ↑k ^ 2) * ψ k.natAbs
      rw [show (k : ℝ) ^ 2 = (k.natAbs : ℝ) ^ 2 by simp]
      --> ⊢ z * (ψ (k - 1).natAbs + ψ (k + 1).natAbs) ≤ (p + coupling * ↑k.natAbs ^ 2) * ψ k.natAbs
      rcases e : k.natAbs with _ | j
      --> e : k.natAbs = 0  ⊢ z * (ψ (k - 1).natAbs + ψ (k + 1).natAbs) ≤ (p + coupling * ↑0 ^ 2) * ψ 0
      · obtain rfl : k = 0 := by omega
        --> ⊢ z * (ψ (0 - 1).natAbs + ψ (0 + 1).natAbs) ≤ (p + coupling * ↑0 ^ 2) * ψ 0
        field_simp at b
        --> b : 2 * ψ 1 * z ≤ p * ψ 0
        simp; /-> ⊢ z * (ψ 1 + ψ 1) ≤ p * ψ 0 -/ linarith
      --> j : ℕ;  e : k.natAbs = j + 1
      --> ⊢ z * (ψ (k - 1).natAbs + ψ (k + 1).natAbs) ≤ (p + coupling * ↑(j + 1) ^ 2) * ψ (j + 1)
      have c := c j
      --> c : ψ j + ψ (j + 2) ≤ (p / z + coupling / z * (↑j + 1) ^ 2) * ψ (j + 1)
      field_simp at c
      --> c : (ψ j + ψ (j + 2)) * z ≤ (p + coupling * (↑j + 1) ^ 2) * ψ (j + 1)
      rcases (by omega : (k - 1).natAbs = j ∧ (k + 1).natAbs = j + 2 ∨
        (k + 1).natAbs = j ∧ (k - 1).natAbs = j + 2) with ⟨u, v⟩ | ⟨u, v⟩ <;>
        rw [u, v] <;> push_cast <;> linarith) (2 * n) 0 L hL.le
  --> this : W (2 * n) 0 L ≤ ENNReal.ofReal (ψ (Int.natAbs 0) / ψ 0 / z ^ (2 * n) * rexp (p * L))
  rw [W_eq n hL, Int.natAbs_zero, div_self a0.ne',
    ENNReal.ofReal_le_ofReal_iff (by positivity)] at this
  --> this : w n L ≤ 1 / z ^ (2 * n) * rexp (p * L)
  rw [← exp_log hz, ← exp_nat_mul, one_div_mul_eq_div, ← exp_sub] at this
  --> this : w n L ≤ rexp (p * L - ↑(2 * n) * log z)
  refine this.trans ?_
  --> ⊢ rexp (p * L - ↑(2 * n) * log z) ≤ rexp (p * L - 2 * ↑n * x)
  push_cast
  --> ⊢ rexp (p * L - 2 * ↑n * log z) ≤ rexp (p * L - 2 * ↑n * x)
  gcongr

lemma super_of_bnd {p x p' z : ℝ} (h : Bnd p x) (hp : 0 < p') (pp : p < p') (hz : 0 < z)
    (hx : log z < x) : Super (p' / z) (coupling / z) := by
  have := coupling_pos
  --> this : 0 < coupling
  have dp (k : ℤ) : 0 < p' + coupling * (k : ℝ) ^ 2 := by positivity
  let V (N : ℕ) (k : ℤ) := Lap p' (W N k)
  have r (N : ℕ) (k : ℤ) :
      .ofReal (p' + coupling * (k : ℝ) ^ 2) * V (N + 1) k = V N (k - 1) + V N (k + 1) := by
    simp only [V]
    --> ⊢ ENNReal.ofReal (p' + coupling * ↑k ^ 2) * Lap p' (W (N + 1) k) = Lap p' (W N (k - 1)) + Lap p' (W N (k + 1))
    rw [← Lap_T hp k (W_meas N (k - 1)), ← Lap_T hp k (W_meas N (k + 1)), ← mul_add]
    --> ⊢ … = ENNReal.ofReal (p' + coupling * ↑k ^ 2) * (Lap p' (T k (W N (k - 1))) + Lap p' (T k (W N (k + 1))))
    congr 1
    --> ⊢ Lap p' (W (N + 1) k) = Lap p' (T k (W N (k - 1))) + Lap p' (T k (W N (k + 1)))
    simp only [Lap, W, mul_add]
    --> ⊢ ∫⁻ (L : ℝ) in Ici 0, ENNReal.ofReal (rexp (-p' * L)) * T k (W N (k - 1)) L + ENNReal.ofReal (rexp (-p' * L)) * T k (W N (k + 1)) L = (∫⁻ (L : ℝ) in Ici 0, ENNReal.ofReal (rexp (-p' * L)) * T k (W N (k - 1)) L) + ∫⁻ (L : ℝ) in Ici 0, ENNReal.ofReal (rexp (-p' * L)) * T k (W N (k + 1)) L
    exact lintegral_add_left (Measurable.mul (by fun_prop) (T_meas _ (W_meas _ _))) _
  have v0 : V 0 0 = .ofReal (1 / p') := by
    simp only [V, Lap, W, if_true, mul_one, lint_exp hp]; /-> ⊢ ENNReal.ofReal (rexp (-p' * 0) / p') = ENNReal.ofReal (1 / p') -/ simp
  have fin (N : ℕ) : ∀ k, V N k ≠ ⊤ := by
    induction N with
    | zero =>
      --> ⊢ ∀ (k : ℤ), V 0 k ≠ ∞
      intro k
      --> k : ℤ
      by_cases hk : k = 0
      --> hk : k = 0
      · simp [hk, v0]
      --> hk : ¬k = 0
      · simp [V, Lap, W, hk]
    | succ N ih =>
      --> ih : ∀ (k : ℤ), V N k ≠ ∞  ⊢ ∀ (k : ℤ), V (N + 1) k ≠ ∞
      intro k e
      --> k : ℤ;  e : V (N + 1) k = ∞  ⊢ False
      have := r N k
      --> this : ENNReal.ofReal (p' + coupling * ↑k ^ 2) * V (N + 1) k = V N (k - 1) + V N (k + 1)
      rw [e, ENNReal.mul_top (by simpa using dp k)] at this
      --> this : ∞ = V N (k - 1) + V N (k + 1)
      exact ENNReal.add_ne_top.2 ⟨ih _, ih _⟩ this.symm
  let g (k : ℤ) (N : ℕ) : ℝ := z ^ N * (V N k).toReal
  have g0 (k N) : 0 ≤ g k N := by positivity
  have gr (k : ℤ) (N) :
      g (k - 1) N + g (k + 1) N = (p' / z + coupling / z * (k : ℝ) ^ 2) * g k (N + 1) := by
    have := congrArg ENNReal.toReal (r N k)
    --> this : (ENNReal.ofReal (p' + coupling * ↑k ^ 2) * V (N + 1) k).toReal = (V N (k - 1) + V N (k + 1)).toReal
    rw [ENNReal.toReal_mul, ENNReal.toReal_ofReal (dp k).le,
      ENNReal.toReal_add (fin _ _) (fin _ _)] at this
    --> this : (p' + coupling * ↑k ^ 2) * (V (N + 1) k).toReal = (V N (k - 1)).toReal + (V N (k + 1)).toReal
    simp only [g]
    --> ⊢ z ^ N * (V N (k - 1)).toReal + z ^ N * (V N (k + 1)).toReal = (p' / z + coupling / z * ↑k ^ 2) * (z ^ (N + 1) * (V (N + 1) k).toReal)
    rw [← mul_add, ← this]
    --> ⊢ z ^ N * ((p' + coupling * ↑k ^ 2) * (V (N + 1) k).toReal) = …
    field_simp
    --> ⊢ z ^ N * (V (N + 1) k).toReal * z = (V (N + 1) k).toReal * z ^ (N + 1)
    ring
  have s0 : Summable (g 0) := by
    obtain ⟨n0, h⟩ := eventually_atTop.1 h
    --> n0 : ℕ;  h : ∀ (b : ℕ), n0 ≤ b → ∀ L > 0, w b L ≤ rexp (p * L - 2 * ↑b * x)
    have pp := sub_pos.2 pp
    --> pp : 0 < p' - p
    refine .of_norm_bounded_eventually_nat ((summable_geometric_of_lt_one (exp_pos _).le
      (exp_lt_one_iff.2 (sub_neg.2 hx))).div_const (p' - p))
      (eventually_atTop.2 ⟨2 * n0, fun N hN => ?_⟩)
    --> N : ℕ;  hN : 2 * n0 ≤ N  ⊢ ‖g 0 N‖ ≤ rexp (log z - x) ^ N / (p' - p)
    rw [norm_of_nonneg (g0 _ _), sub_eq_add_neg, exp_add, exp_log hz, mul_pow, mul_div_assoc]
    --> ⊢ g 0 N ≤ z ^ N * (rexp (-x) ^ N / (p' - p))
    refine mul_le_mul_of_nonneg_left (ENNReal.toReal_le_of_le_ofReal (by positivity) ?_)
      (by positivity)
    --> ⊢ V N 0 ≤ ENNReal.ofReal (rexp (-x) ^ N / (p' - p))
    obtain ⟨n, rfl | rfl⟩ := N.even_or_odd'
    --> n : ℕ;  hN : 2 * n0 ≤ 2 * n  ⊢ V (2 * n) 0 ≤ ENNReal.ofReal (rexp (-x) ^ (2 * n) / (p' - p))
    · calc _ ≤ ∫⁻ L in Ici 0, .ofReal (exp (-x) ^ (2 * n)) * .ofReal (exp (-(p' - p) * L)) := by
            simp only [V, Lap, ← restrict_Ioi_eq_restrict_Ici]
            --> ⊢ ∫⁻ (L : ℝ) in Ioi 0, ENNReal.ofReal (rexp (-p' * L)) * W (2 * n) 0 L ≤ ∫⁻ (L : ℝ) in Ioi 0, …
            refine setLIntegral_mono' measurableSet_Ioi fun L hL => ?_
            --> L : ℝ;  hL : L ∈ Ioi 0
            --> ⊢ ENNReal.ofReal (rexp (-p' * L)) * W (2 * n) 0 L ≤ ENNReal.ofReal (rexp (-x) ^ (2 * n)) * ENNReal.ofReal (rexp (-(p' - p) * L))
            grw [W_eq n hL, h n (by omega) L hL]
            --> ⊢ ENNReal.ofReal (rexp (-p' * L)) * ENNReal.ofReal (rexp (p * L - 2 * ↑n * x)) ≤ …
            simp only [← exp_nat_mul, ← ENNReal.ofReal_mul (exp_pos _).le, ← exp_add]
            --> ⊢ ENNReal.ofReal (rexp (-p' * L + (p * L - 2 * ↑n * x))) ≤ ENNReal.ofReal (rexp (↑(2 * n) * -x + -(p' - p) * L))
            exact le_of_eq (by congr 2; push_cast; /-> ⊢ -p' * L + (p * L - 2 * ↑n * x) = 2 * ↑n * -x + -(p' - p) * L -/ ring)
        _ = _ := by
            rw [lintegral_const_mul' _ _ ENNReal.ofReal_ne_top, lint_exp pp,
              ← ENNReal.ofReal_mul (by positivity)]
            --> ⊢ ENNReal.ofReal (rexp (-x) ^ (2 * n) * (rexp (-(p' - p) * 0) / (p' - p))) = …
            simp [div_eq_mul_inv]
    --> n : ℕ;  hN : 2 * n0 ≤ 2 * n + 1
    --> ⊢ V (2 * n + 1) 0 ≤ ENNReal.ofReal (rexp (-x) ^ (2 * n + 1) / (p' - p))
    · simp only [V]
      --> ⊢ Lap p' (W (2 * n + 1) 0) ≤ ENNReal.ofReal (rexp (-x) ^ (2 * n + 1) / (p' - p))
      rw [W_zero _ _ (by omega)]
      --> ⊢ Lap p' 0 ≤ ENNReal.ofReal (rexp (-x) ^ (2 * n + 1) / (p' - p))
      simp [Lap]
  have nb (k : ℤ) (s : Summable (g k)) : Summable fun N => g (k - 1) N + g (k + 1) N := by
    simp only [gr]
    --> ⊢ Summable fun N => (p' / z + coupling / z * ↑k ^ 2) * g k (N + 1)
    exact ((summable_nat_add_iff 1).2 s).mul_left _
  have s (k : ℤ) : Summable (g k) := by
    induction k with
    --> ⊢ Summable (g 0)
    | zero => exact s0
    --> k : ℕ;  ih : Summable (g ↑k)  ⊢ Summable (g (↑k + 1))
    | succ k ih => exact (nb _ ih).of_nonneg_of_le (g0 _) fun N => le_add_of_nonneg_left (g0 _ _)
    --> k : ℕ;  ih : Summable (g (-↑k))  ⊢ Summable (g (-↑k - 1))
    | pred k ih => exact (nb _ ih).of_nonneg_of_le (g0 _) fun N => le_add_of_nonneg_right (g0 _ _)
  let F (k : ℤ) := ∑' N, g k N
  have F0 (k) : 0 ≤ F k := tsum_nonneg (g0 k)
  have Fr (k : ℤ) : F (k - 1) + F (k + 1) ≤ (p' / z + coupling / z * (k : ℝ) ^ 2) * F k := by
    simp only [F]
    --> ⊢ ∑' (N : ℕ), g (k - 1) N + ∑' (N : ℕ), g (k + 1) N ≤ (p' / z + coupling / z * ↑k ^ 2) * ∑' (N : ℕ), g k N
    rw [← (s _).tsum_add (s _), (s k).tsum_eq_zero_add]
    --> ⊢ ∑' (b : ℕ), (g (k - 1) b + g (k + 1) b) ≤ (p' / z + coupling / z * ↑k ^ 2) * (g k 0 + ∑' (b : ℕ), g k (b + 1))
    simp only [gr, tsum_mul_left]
    --> ⊢ (p' / z + coupling / z * ↑k ^ 2) * ∑' (x : ℕ), g k (x + 1) ≤ (p' / z + coupling / z * ↑k ^ 2) * (g k 0 + ∑' (x : ℕ), g k (x + 1))
    exact mul_le_mul_of_nonneg_left (le_add_of_nonneg_left (g0 _ _)) (by positivity)
  have Fp (k : ℕ) : 0 < F k := by
    induction k with
    --> ⊢ 0 < F ↑0
    | zero => exact (s 0).tsum_pos (g0 0) 0 (by simp [g, v0, hp.le, hp])
    | succ k ih =>
      --> ih : 0 < F ↑k  ⊢ 0 < F ↑(k + 1)
      refine (F0 _).lt_of_ne fun e => ?_
      --> e : 0 = F ↑(k + 1)  ⊢ False
      have := Fr (k + 1 : ℕ)
      --> this : F (↑(k + 1) - 1) + F (↑(k + 1) + 1) ≤ (p' / z + coupling / z * ↑↑(k + 1) ^ 2) * F ↑(k + 1)
      rw [← e] at this
      --> this : F (↑(k + 1) - 1) + F (↑(k + 1) + 1) ≤ (p' / z + coupling / z * ↑↑(k + 1) ^ 2) * 0
      simp at this
      --> this : F ↑k + F (↑k + 1 + 1) ≤ 0
      linarith [F0 (k + 1 + 1)]
  refine ⟨fun k => F k + F (-k), fun k => add_pos_of_pos_of_nonneg (Fp k) (F0 _), ?_, fun k => ?_⟩
  --> ⊢ 2 * (fun k => F ↑k + F (-↑k)) 1 ≤ p' / z * (fun k => F ↑k + F (-↑k)) 0
  · have := Fr 0
    --> this : F (0 - 1) + F (0 + 1) ≤ (p' / z + coupling / z * ↑0 ^ 2) * F 0
    simp at this ⊢
    --> this : F (-1) + F 1 ≤ p' / z * F 0  ⊢ 2 * (F 1 + F (-1)) ≤ p' / z * (F 0 + F 0)
    linarith
  --> k : ℕ
  --> ⊢ (fun k => F ↑k + F (-↑k)) k + (fun k => F ↑k + F (-↑k)) (k + 2) ≤ (p' / z + coupling / z * (↑k + 1) ^ 2) * (fun k => F ↑k + F (-↑k)) (k + 1)
  · have a := Fr (k + 1)
    --> a : F (↑k + 1 - 1) + F (↑k + 1 + 1) ≤ (p' / z + coupling / z * ↑(↑k + 1) ^ 2) * F (↑k + 1)
    have b := Fr (-(k + 1))
    --> b : F (-(↑k + 1) - 1) + F (-(↑k + 1) + 1) ≤ (p' / z + coupling / z * ↑(-(↑k + 1)) ^ 2) * F (-(↑k + 1))
    rw [show (k : ℤ) + 1 - 1 = k by ring, show (k : ℤ) + 1 + 1 = k + 2 by ring] at a
    --> a : F ↑k + F (↑k + 2) ≤ (p' / z + coupling / z * ↑(↑k + 1) ^ 2) * F (↑k + 1)
    rw [show -((k : ℤ) + 1) + 1 = -k by ring, show -((k : ℤ) + 1) - 1 = -(k + 2) by ring] at b
    --> b : F (-(↑k + 2)) + F (-↑k) ≤ (p' / z + coupling / z * ↑(-(↑k + 1)) ^ 2) * F (-(↑k + 1))
    push_cast at a b ⊢
    --> a : F ↑k + F (↑k + 2) ≤ (p' / z + coupling / z * (↑k + 1) ^ 2) * F (↑k + 1)
    --> b : F (-(↑k + 2)) + F (-↑k) ≤ (p' / z + coupling / z * (-(↑k + 1)) ^ 2) * F (-(↑k + 1))
    --> ⊢ F ↑k + F (-↑k) + (F (↑k + 2) + F (-(↑k + 2))) ≤ … * (F (↑k + 1) + F (-(↑k + 1)))
    linarith

def stir (n : ℕ) : ℝ := log n ! - n * log n + n

lemma stir_bounds {n : ℕ} (h : 1 ≤ n) : 0 ≤ stir n ∧ stir n ≤ 1 + log n := by
  induction n, h using Nat.le_induction with
  --> ⊢ 0 ≤ stir 1 ∧ stir 1 ≤ 1 + log ↑1
  | base => simp [stir]
  | succ n h ih =>
    --> ih : 0 ≤ stir n ∧ stir n ≤ 1 + log ↑n  ⊢ 0 ≤ stir (n + 1) ∧ stir (n + 1) ≤ 1 + log ↑(n + 1)
    have hn : (0 : ℝ) < n := by exact_mod_cast h
    have a := log_le_sub_one_of_pos (show (0 : ℝ) < (n + 1) / n by positivity)
    --> a : log ((↑n + 1) / ↑n) ≤ (↑n + 1) / ↑n - 1
    have b := log_le_sub_one_of_pos (show (0 : ℝ) < n / (n + 1) by positivity)
    --> b : log (↑n / (↑n + 1)) ≤ ↑n / (↑n + 1) - 1
    rw [log_div (by positivity) (by positivity)] at a b
    --> a : log (↑n + 1) - log ↑n ≤ (↑n + 1) / ↑n - 1;  b : log ↑n - log (↑n + 1) ≤ ↑n / (↑n + 1) - 1
    field_simp at a b
    --> a : ↑n * (log (↑n + 1) - log ↑n) ≤ ↑n + 1 - ↑n
    --> b : (↑n + 1) * (log ↑n - log (↑n + 1)) ≤ ↑n - (↑n + 1)
    simp only [stir, Nat.factorial_succ] at ih ⊢
    --> ih : 0 ≤ log ↑n ! - ↑n * log ↑n + ↑n ∧ log ↑n ! - ↑n * log ↑n + ↑n ≤ 1 + log ↑n
    --> ⊢ 0 ≤ log ↑((n + 1) * n !) - ↑(n + 1) * log ↑(n + 1) + ↑(n + 1) ∧ log ↑((n + 1) * n !) - ↑(n + 1) * log ↑(n + 1) + ↑(n + 1) ≤ 1 + log ↑(n + 1)
    push_cast
    --> ⊢ 0 ≤ log ((↑n + 1) * ↑n !) - (↑n + 1) * log (↑n + 1) + (↑n + 1) ∧ log ((↑n + 1) * ↑n !) - (↑n + 1) * log (↑n + 1) + (↑n + 1) ≤ 1 + log (↑n + 1)
    rw [log_mul (by positivity) (by positivity)]
    --> ⊢ 0 ≤ log (↑n + 1) + log ↑n ! - (↑n + 1) * log (↑n + 1) + (↑n + 1) ∧ log (↑n + 1) + log ↑n ! - (↑n + 1) * log (↑n + 1) + (↑n + 1) ≤ 1 + log (↑n + 1)
    constructor <;> linarith [ih.1, ih.2]

lemma w_le (n : ℕ) {L : ℝ} (hL : 0 < L) (a : ℝ) :
    w n L ≤ exp a ↔ Φ (2 * n) L ≤ exp (a + 2 * log n ! - 2 * n * log L) := by
  have e : exp (a + (2 : ℕ) * log n ! - (2 * n : ℕ) * log L) = exp a * (n ! : ℝ) ^ 2 / L ^ (2 * n) := by
    rw [exp_sub, exp_add, exp_nat_mul, exp_nat_mul, exp_log hL, exp_log (by positivity)]
  push_cast at e
  --> e : rexp (a + 2 * log ↑n ! - 2 * ↑n * log L) = rexp a * ↑n ! ^ 2 / L ^ (2 * n)
  rw [e, w, div_le_iff₀ (by positivity), le_div_iff₀' (by positivity)]

lemma claim_iff (b : ℝ) : Claim b ↔
    ∀ᶠ n : ℕ in atTop, w n (2 * n) ≤ exp (2 * n * (1 + log 2 - b) - 2 * stir n) := by
  refine eventually_congr ((eventually_gt_atTop 0).mono fun n hn => ?_)
  --> n : ℕ;  hn : 0 < n
  --> ⊢ partitionFunction (2 * n) ≤ rexp (-(2 * ↑n * b)) ↔ w n (2 * ↑n) ≤ rexp (2 * ↑n * (1 + log 2 - b) - 2 * stir n)
  rw [w_le n (by positivity), partitionFunction, Φ_scale _ (by positivity),
    mul_div_cancel_left₀ _ (by positivity), log_mul (by simp) (by positivity), stir]
  --> ⊢ Φ (2 * n) ↑(2 * n) ≤ rexp (-(2 * ↑n * b)) ↔ Φ (2 * n) (2 * ↑n) ≤ rexp (2 * ↑n * (1 + log 2 - b) - 2 * (log ↑n ! - ↑n * log ↑n + ↑n) + 2 * log ↑n ! - 2 * ↑n * (log 2 + log ↑n))
  push_cast
  --> ⊢ Φ (2 * n) (2 * ↑n) ≤ rexp (-(2 * ↑n * b)) ↔ …
  congr! 2
  --> ⊢ -(2 * ↑n * b) = … - 2 * ↑n * (log 2 + log ↑n)
  ring

lemma claim_of_bnd {p x b : ℝ} (h : Bnd p x) (hb : b < 1 + log 2 + x - p) : Claim b := by
  obtain ⟨θ, hθ, rfl⟩ : ∃ θ > 0, b = 1 + log 2 + x - p - 2 * θ :=
    ⟨(1 + log 2 + x - p - b) / 2, by linarith, by ring⟩
  --> ⊢ Claim (1 + log 2 + x - p - 2 * θ)
  rw [claim_iff]
  --> ⊢ ∀ᶠ (n : ℕ) in atTop, w n (2 * ↑n) ≤ rexp (2 * ↑n * (1 + log 2 - (1 + log 2 + x - p - 2 * θ)) - 2 * stir n)
  filter_upwards [h, eventually_gt_atTop 0,
    (tendsto_natCast_atTop_atTop.const_mul_atTop hθ).eventually_ge_atTop (-log θ)] with n h hn l
  --> n : ℕ;  h : ∀ L > 0, w n L ≤ rexp (p * L - 2 * ↑n * x);  hn : 0 < n;  l : -log θ ≤ θ * ↑n
  refine (h _ (by positivity)).trans (exp_le_exp.2 ?_)
  --> ⊢ p * (2 * ↑n) - 2 * ↑n * x ≤ 2 * ↑n * (1 + log 2 - (1 + log 2 + x - p - 2 * θ)) - 2 * stir n
  have a := log_le_sub_one_of_pos (show 0 < θ * n by positivity)
  --> a : log (θ * ↑n) ≤ θ * ↑n - 1
  rw [log_mul hθ.ne' (by positivity)] at a
  --> a : log θ + log ↑n ≤ θ * ↑n - 1
  linarith [(stir_bounds hn).2]

/-- By convexity in the length, a better bound at density one improves the bound at all lengths. -/
lemma bnd_of_claim {p₁ p₂ p c δ τ b : ℝ} (h1 : Bnd p₁ (p₁ + c)) (h2 : Bnd p₂ (p₂ + c))
    (l1 : p₁ + δ ≤ p) (l2 : p + δ ≤ p₂) (hδ : 0 ≤ δ) (hτ : τ ≤ 1 / 4) (h : Claim b)
    (hb : 1 + log 2 + c + 2 * τ ^ 2 + 2 * δ * τ ≤ b) : Bnd p (p + c + δ * τ) := by
  filter_upwards [h1, h2, (claim_iff b).1 h, eventually_gt_atTop 0] with n h1 h2 h hn L hL
  --> n : ℕ;  h1 : ∀ L > 0, w n L ≤ rexp (p₁ * L - 2 * ↑n * (p₁ + c))
  --> h2 : ∀ L > 0, w n L ≤ rexp (p₂ * L - 2 * ↑n * (p₂ + c))
  --> h : w n (2 * ↑n) ≤ rexp (2 * ↑n * (1 + log 2 - b) - 2 * stir n);  hn : 0 < n;  L : ℝ;  hL : L > 0
  --> ⊢ w n L ≤ rexp (p * L - 2 * ↑n * (p + c + δ * τ))
  have hN : (0 : ℝ) < 2 * n := by positivity
  obtain ⟨t, rfl⟩ : ∃ t : ℝ, L = 2 * n * (1 + t) := ⟨L / (2 * n) - 1, by field_simp; /-> ⊢ L = 2 * ↑n + (L - 2 * ↑n) -/ ring⟩
  --> ⊢ w n (2 * ↑n * (1 + t)) ≤ rexp (p * (2 * ↑n * (1 + t)) - 2 * ↑n * (p + c + δ * τ))
  have key (t : ℝ) (ht : 0 < 2 * n * (1 + t)) :
      w n (2 * n * (1 + t)) ≤ exp (2 * n * (p * t - c - δ * |t|)) := by
    rcases le_total 0 t with s | s
    --> s : 0 ≤ t
    · refine (h1 _ ht).trans (exp_le_exp.2 ?_)
      --> ⊢ p₁ * (2 * ↑n * (1 + t)) - 2 * ↑n * (p₁ + c) ≤ 2 * ↑n * (p * t - c - δ * |t|)
      rw [abs_of_nonneg s]
      --> ⊢ p₁ * (2 * ↑n * (1 + t)) - 2 * ↑n * (p₁ + c) ≤ 2 * ↑n * (p * t - c - δ * t)
      nlinarith [mul_nonneg hN.le s]
    --> s : t ≤ 0
    · refine (h2 _ ht).trans (exp_le_exp.2 ?_)
      --> ⊢ p₂ * (2 * ↑n * (1 + t)) - 2 * ↑n * (p₂ + c) ≤ 2 * ↑n * (p * t - c - δ * |t|)
      rw [abs_of_nonpos s]
      --> ⊢ p₂ * (2 * ↑n * (1 + t)) - 2 * ↑n * (p₂ + c) ≤ 2 * ↑n * (p * t - c - δ * -t)
      nlinarith [mul_nonneg hN.le (neg_nonneg.2 s)]
  rcases le_total τ |t| with s | s
  --> s : τ ≤ |t|
  · refine (key t hL).trans (exp_le_exp.2 ?_)
    --> ⊢ 2 * ↑n * (p * t - c - δ * |t|) ≤ p * (2 * ↑n * (1 + t)) - 2 * ↑n * (p + c + δ * τ)
    nlinarith [mul_nonneg hN.le hδ]
  --> s : |t| ≤ τ
  obtain ⟨s1, s2⟩ := abs_le.1 s
  --> s1 : -τ ≤ t;  s2 : t ≤ τ
  have t1 : 0 < 1 + t := by linarith
  have t2 : 0 < 1 + 2 * t := by linarith
  have m := Φ_mid _ ((w_le n hN _).1 h) ((w_le n (mul_pos hN t2) _).1 (key _ (mul_pos hN t2)))
  --> m : Φ (2 * n) ((2 * ↑n + 2 * ↑n * (1 + 2 * t)) / 2) ≤ rexp ((2 * ↑n * (1 + log 2 - b) - 2 * stir n + 2 * log ↑n ! - 2 * ↑n * log (2 * ↑n) + (2 * ↑n * (p * (2 * t) - c - δ * |2 * t|) + 2 * log ↑n ! - 2 * ↑n * log (2 * ↑n * (1 + 2 * t)))) / 2)
  rw [show (2 * n + 2 * n * (1 + 2 * t)) / 2 = 2 * n * (1 + t) by ring] at m
  --> m : Φ (2 * n) (2 * ↑n * (1 + t)) ≤ …
  refine (w_le n hL _).2 (m.trans (exp_le_exp.2 ?_))
  --> ⊢ (2 * ↑n * (1 + log 2 - b) - 2 * stir n + 2 * log ↑n ! - 2 * ↑n * log (2 * ↑n) + (2 * ↑n * (p * (2 * t) - c - δ * |2 * t|) + 2 * log ↑n ! - 2 * ↑n * log (2 * ↑n * (1 + 2 * t)))) / 2 ≤ p * (2 * ↑n * (1 + t)) - 2 * ↑n * (p + c + δ * τ) + 2 * log ↑n ! - 2 * ↑n * log (2 * ↑n * (1 + t))
  rw [log_mul hN.ne' t1.ne', log_mul hN.ne' t2.ne']
  --> ⊢ (… + (… - 2 * ↑n * (log (2 * ↑n) + log (1 + 2 * t)))) / 2 ≤ … - 2 * ↑n * (log (2 * ↑n) + log (1 + t))
  have a := log_le_sub_one_of_pos (show 0 < (1 + t) ^ 2 / (1 + 2 * t) by positivity)
  --> a : log ((1 + t) ^ 2 / (1 + 2 * t)) ≤ (1 + t) ^ 2 / (1 + 2 * t) - 1
  rw [log_div (by positivity) t2.ne', log_pow] at a
  --> a : ↑2 * log (1 + t) - log (1 + 2 * t) ≤ (1 + t) ^ 2 / (1 + 2 * t) - 1
  have a2 : (1 + t) ^ 2 / (1 + 2 * t) ≤ 1 + 2 * τ ^ 2 := by
    rw [div_le_iff₀ t2]
    --> ⊢ (1 + t) ^ 2 ≤ (1 + 2 * τ ^ 2) * (1 + 2 * t)
    nlinarith [sq_le_sq' s1 s2, mul_nonneg (sq_nonneg τ) (show 0 ≤ t + 1 / 4 by linarith)]
  have a3 : 0 ≤ δ * |2 * t| := by positivity
  have a4 := mul_le_mul_of_nonneg_left (add_le_add (add_le_add a a2) (add_le_add a3 hb)) hN.le
  --> a4 : 2 * ↑n * (↑2 * log (1 + t) - log (1 + 2 * t) + (1 + t) ^ 2 / (1 + 2 * t) + (0 + (1 + log 2 + c + 2 * τ ^ 2 + 2 * δ * τ))) ≤ 2 * ↑n * ((1 + t) ^ 2 / (1 + 2 * t) - 1 + (1 + 2 * τ ^ 2) + (δ * |2 * t| + b))
  push_cast at a4
  --> a4 : 2 * ↑n * (2 * log (1 + t) - log (1 + 2 * t) + (1 + t) ^ 2 / (1 + 2 * t) + …) ≤ …
  linarith [(stir_bounds hn).1]

/-- Three points near the curve of pressure against fugacity enclose the free energy. -/
theorem enclose {p z σ τ : ℝ} (hz : 0 < z) (hσ : 0 < σ) (hστ : 16 * σ ≤ τ) (hτ : τ ≤ 1 / 4)
    (h : ∀ s, s = σ ∨ s = -σ →
      Super ((p + s + σ * τ / 16) / (z * (1 + s))) (coupling / (z * (1 + s))))
    (h0 : ¬Super ((p - σ * τ / 16) / z) (coupling / z)) {a b : ℝ}
    (ha : a + 3 * τ ^ 2 ≤ 1 + log (2 * z) - p) (hb : 1 + log (2 * z) - p + 3 * τ ^ 2 ≤ b) :
    Claim a ∧ ¬Claim b := by
  rw [log_mul (by simp) hz.ne'] at ha hb
  --> ha : a + 3 * τ ^ 2 ≤ 1 + (log 2 + log z) - p;  hb : 1 + (log 2 + log z) - p + 3 * τ ^ 2 ≤ b
  have k (s : ℝ) (hs : s = σ ∨ s = -σ) : 0 < p + s + σ * τ / 16 ∧ Bnd (p + s + σ * τ / 16)
      (p + s + σ * τ / 16 + (log z - p - σ * τ / 16 - 2 * σ ^ 2)) := by
    have s1 : 0 < 1 / 2 + s := by rcases hs with rfl | rfl <;> linarith
    have s2 : σ ^ 2 = s ^ 2 := by rcases hs with rfl | rfl <;> ring
    have s3 : 0 < 1 + s := by linarith
    refine bnd_of_super (by positivity) (h s hs) ?_
    --> ⊢ p + s + σ * τ / 16 + (log z - p - σ * τ / 16 - 2 * σ ^ 2) ≤ log (z * (1 + s))
    have : (1 + s)⁻¹ ≤ 1 - s + 2 * s ^ 2 := by
      rw [inv_le_iff_one_le_mul₀ s3]; /-> ⊢ 1 ≤ (1 - s + 2 * s ^ 2) * (1 + s) -/ nlinarith [mul_nonneg (sq_nonneg s) s1.le]
    rw [log_mul hz.ne' s3.ne']
    --> ⊢ p + s + σ * τ / 16 + (log z - p - σ * τ / 16 - 2 * σ ^ 2) ≤ log z + log (1 + s)
    linarith [one_sub_inv_le_log_of_pos s3]
  obtain ⟨p1, k1⟩ := k _ (.inr rfl)
  --> p1 : 0 < p + -σ + σ * τ / 16
  --> k1 : Bnd (p + -σ + σ * τ / 16) (p + -σ + σ * τ / 16 + (log z - p - σ * τ / 16 - 2 * σ ^ 2))
  have e1 : 0 < σ * τ := by nlinarith
  have e2 : 16 * σ ^ 2 ≤ σ * τ := by nlinarith
  have e3 : 16 * (σ * τ) ≤ τ ^ 2 := by nlinarith
  have e4 : 4 * (σ * τ) ≤ σ := by nlinarith
  have e5 := sq_nonneg σ
  --> e5 : 0 ≤ σ ^ 2
  refine ⟨claim_of_bnd k1 (by linarith), fun c => h0 ?_⟩
  --> c : Claim b  ⊢ Super ((p - σ * τ / 16) / z) (coupling / z)
  exact super_of_bnd (bnd_of_claim (p := p - σ * τ / 8) (δ := σ / 2) k1 (k _ (.inl rfl)).2
    (by linarith) (by linarith) (by linarith) hτ c (by linarith)) (by linarith) (by linarith) hz
    (by linarith)

end Gas
end

/-! ## 3. Sturm comparison, and the propagator of the recurrence -/
noncomputable section
namespace Gas
open Finset

/-- The even (`r = 0`) and odd (`r = 1`) solutions of Mathieu's recurrence. -/
def U (α β : ℝ) (r : ℕ) : ℕ → ℝ
  | 0 => if r = 0 then 1 else 0
  | 1 => if r = 0 then α / 2 else 1
  | k + 2 => (α + β * ((k : ℝ) + 1) ^ 2) * U α β r (k + 1) - U α β r k

lemma super_of_tiny {α β ε a b : ℝ} {k₀ K : ℕ} (hβ : 0 ≤ β) (hε : 0 ≤ ε) (hk : k₀ ≤ K)
    (h1 : 2 ≤ α + β * (k₀ : ℝ) ^ 2) (h2 : ∀ k < k₀ + 1, 0 < U α β 0 k + ε * U α β 1 k)
    (ha : |U α β 0 K| ≤ a) (hb : |U α β 0 (K + 1)| ≤ b) (h3 : a < ε * U α β 1 K)
    (h4 : a + b < ε * (U α β 1 (K + 1) - U α β 1 K)) : Super (α + 2 * ε) β := by
  let y (k) := U α β 0 k + ε * U α β 1 k
  have r (k : ℕ) : y (k + 2) = (α + β * ((k : ℝ) + 1) ^ 2) * y (k + 1) - y k := by
    simp only [y, U]; /-> ⊢ (α + β * (↑k + 1) ^ 2) * U α β 0 (k + 1) - U α β 0 k + ε * ((α + β * (↑k + 1) ^ 2) * U α β 1 (k + 1) - U α β 1 k) = (α + β * (↑k + 1) ^ 2) * (U α β 0 (k + 1) + ε * U α β 1 (k + 1)) - (U α β 0 k + ε * U α β 1 k) -/ ring
  have d (k : ℕ) (h : k₀ ≤ k) : 2 ≤ α + β * ((k : ℝ) + 1) ^ 2 :=
    h1.trans (by gcongr; norm_cast; /-> k : ℕ;  h : k₀ ≤ k  ⊢ k₀ ≤ k + 1 -/ omega)
  rw [abs_le] at ha hb
  --> ha : -a ≤ U α β 0 K ∧ U α β 0 K ≤ a;  hb : -b ≤ U α β 0 (K + 1) ∧ U α β 0 (K + 1) ≤ b
  have up (k) (h : K ≤ k) : 0 < y k ∧ y k ≤ y (k + 1) := by
    induction k, h using Nat.le_induction with
    --> ⊢ 0 < y K ∧ y K ≤ y (K + 1)
    | base => constructor <;> simp only [y] <;> linarith [ha.1, ha.2, hb.1]
    --> ih : 0 < y k ∧ y k ≤ y (k + 1)  ⊢ 0 < y (k + 1) ∧ y (k + 1) ≤ y (k + 1 + 1)
    | succ k h ih => exact ⟨by linarith [ih.1, ih.2], by nlinarith [r k, d k (by omega), ih.1, ih.2]⟩
  suffices p : ∀ k, 0 < y k from
    ⟨y, p, by simp [y, U]; linarith, fun k => by linarith [r k, mul_nonneg hε (p (k + 1)).le]⟩
  intro k
  --> k : ℕ
  induction k with
  --> ⊢ 0 < y 0
  | zero => exact h2 0 (by omega)
  | succ k ih =>
    --> ih : 0 < y k  ⊢ 0 < y (k + 1)
    by_cases c : k < k₀
    --> c : k < k₀
    · exact h2 _ (by omega)
    --> c : ¬k < k₀
    by_contra! neg
    --> neg : y (k + 1) ≤ 0  ⊢ False
    have down (j) (h : k ≤ j) : y (j + 1) ≤ 0 ∧ y (j + 1) ≤ y j := by
      induction j, h using Nat.le_induction with
      --> ⊢ y (k + 1) ≤ 0 ∧ y (k + 1) ≤ y k
      | base => exact ⟨neg, by linarith⟩
      --> ih : y (j + 1) ≤ 0 ∧ y (j + 1) ≤ y j  ⊢ y (j + 1 + 1) ≤ 0 ∧ y (j + 1 + 1) ≤ y (j + 1)
      | succ j h ih => constructor <;> nlinarith [r j, d j (by omega), ih.1, ih.2]
    linarith [(down (k + K) (by omega)).1, (up (k + K + 1) (by omega)).1]

lemma not_super_of_tiny {α β ε a : ℝ} {K : ℕ} (hε : 0 ≤ ε) (ha : |U α β 0 K| ≤ a)
    (h3 : a < ε * U α β 1 K) : ¬Super (α - 2 * ε) β := by
  rintro ⟨ψ, p, b, c⟩
  --> ψ : ℕ → ℝ;  p : ∀ (k : ℕ), 0 < ψ k;  b : 2 * ψ 1 ≤ (α - 2 * ε) * ψ 0
  --> c : ∀ (k : ℕ), ψ k + ψ (k + 2) ≤ (α - 2 * ε + β * (↑k + 1) ^ 2) * ψ (k + 1)  ⊢ False
  let y (k) := U α β 0 k - ε * U α β 1 k
  have r (k : ℕ) : y (k + 2) = (α + β * ((k : ℝ) + 1) ^ 2) * y (k + 1) - y k := by
    simp only [y, U]; /-> ⊢ (α + β * (↑k + 1) ^ 2) * U α β 0 (k + 1) - U α β 0 k - ε * ((α + β * (↑k + 1) ^ 2) * U α β 1 (k + 1) - U α β 1 k) = (α + β * (↑k + 1) ^ 2) * (U α β 0 (k + 1) - ε * U α β 1 (k + 1)) - (U α β 0 k - ε * U α β 1 k) -/ ring
  have key (k) : 0 < y k ∧ y k * ψ (k + 1) ≤ y (k + 1) * ψ k := by
    induction k with
    --> ⊢ 0 < y 0 ∧ y 0 * ψ (0 + 1) ≤ y (0 + 1) * ψ 0
    | zero => simp [y, U]; /-> ⊢ ψ 1 ≤ (α / 2 - ε) * ψ 0 -/ linarith
    | succ k ih =>
      --> ih : 0 < y k ∧ y k * ψ (k + 1) ≤ y (k + 1) * ψ k
      --> ⊢ 0 < y (k + 1) ∧ y (k + 1) * ψ (k + 1 + 1) ≤ y (k + 1 + 1) * ψ (k + 1)
      have q : 0 < y (k + 1) := by nlinarith [mul_pos ih.1 (p (k + 1)), ih.2, p k]
      refine ⟨q, ?_⟩
      --> ⊢ y (k + 1) * ψ (k + 1 + 1) ≤ y (k + 1 + 1) * ψ (k + 1)
      rw [r]
      --> ⊢ y (k + 1) * ψ (k + 1 + 1) ≤ ((α + β * (↑k + 1) ^ 2) * y (k + 1) - y k) * ψ (k + 1)
      linarith [mul_le_mul_of_nonneg_left (c k) q.le, ih.2, mul_nonneg hε (mul_pos q (p (k + 1))).le]
  have : 0 < U α β 0 K - ε * U α β 1 K := (key K).1
  linarith [(abs_le.1 ha).2]

variable (α β : ℝ)

def Ue (i : ℤ) : ℝ := U α β 0 i.natAbs
def Uo (i : ℤ) : ℝ := if i < 0 then -U α β 1 i.natAbs else U α β 1 i.natAbs
/-- The solution in `j` that is `0` at `i` and `1` at `i + 1`. -/
def Gr (i j : ℤ) : ℝ := Ue α β i * Uo α β j - Uo α β i * Ue α β j

lemma Ue_nat (k : ℕ) : Ue α β k = U α β 0 k := by simp [Ue]
lemma Uo_nat (k : ℕ) : Uo α β k = U α β 1 k := by rw [Uo, if_neg (by omega)]; /-> ⊢ U α β 1 (↑k).natAbs = U α β 1 k -/ simp
lemma Ue_neg (i : ℤ) : Ue α β (-i) = Ue α β i := by simp [Ue]
lemma Uo_neg (i : ℤ) : Uo α β (-i) = -Uo α β i := by
  rcases lt_trichotomy i 0 with h | rfl | h
  --> h : i < 0
  · simp [Uo, h, h.not_gt]
  --> ⊢ Uo α β (-0) = -Uo α β 0
  · simp [Uo, U]
  --> h : 0 < i
  · simp [Uo, h, h.not_gt]

lemma U_rec (k : ℤ) :
    Ue α β (k + 2) = (α + β * ((k : ℝ) + 1) ^ 2) * Ue α β (k + 1) - Ue α β k ∧
    Uo α β (k + 2) = (α + β * ((k : ℝ) + 1) ^ 2) * Uo α β (k + 1) - Uo α β k := by
  rcases lt_trichotomy k (-1) with h | rfl | h
  --> h : k < -1
  · obtain ⟨j, rfl⟩ : ∃ j : ℕ, k = -(j + 2 : ℕ) := ⟨k.natAbs - 2, by omega⟩
    --> ⊢ Ue α β (-↑(j + 2) + 2) = (α + β * (↑(-↑(j + 2)) + 1) ^ 2) * Ue α β (-↑(j + 2) + 1) - Ue α β (-↑(j + 2)) ∧ Uo α β (-↑(j + 2) + 2) = (α + β * (↑(-↑(j + 2)) + 1) ^ 2) * Uo α β (-↑(j + 2) + 1) - Uo α β (-↑(j + 2))
    rw [show -((j + 2 : ℕ) : ℤ) + 2 = -j by omega, show -((j + 2 : ℕ) : ℤ) + 1 = -(j + 1 : ℕ) by omega]
    --> ⊢ Ue α β (-↑j) = (α + β * (↑(-↑(j + 2)) + 1) ^ 2) * Ue α β (-↑(j + 1)) - Ue α β (-↑(j + 2)) ∧ Uo α β (-↑j) = (α + β * (↑(-↑(j + 2)) + 1) ^ 2) * Uo α β (-↑(j + 1)) - Uo α β (-↑(j + 2))
    simp only [Ue_neg, Uo_neg, Ue_nat, Uo_nat, U]
    --> ⊢ U α β 0 j = (α + β * (↑(-↑(j + 2)) + 1) ^ 2) * U α β 0 (j + 1) - ((α + β * (↑j + 1) ^ 2) * U α β 0 (j + 1) - U α β 0 j) ∧ -U α β 1 j = (α + β * (↑(-↑(j + 2)) + 1) ^ 2) * -U α β 1 (j + 1) - -((α + β * (↑j + 1) ^ 2) * U α β 1 (j + 1) - U α β 1 j)
    push_cast
    --> ⊢ U α β 0 j = (α + β * (-(↑j + 2) + 1) ^ 2) * U α β 0 (j + 1) - … ∧ -U α β 1 j = (α + β * (-(↑j + 2) + 1) ^ 2) * -U α β 1 (j + 1) - …
    constructor <;> ring
  --> ⊢ Ue α β (-1 + 2) = (α + β * (↑(-1) + 1) ^ 2) * Ue α β (-1 + 1) - Ue α β (-1) ∧ Uo α β (-1 + 2) = (α + β * (↑(-1) + 1) ^ 2) * Uo α β (-1 + 1) - Uo α β (-1)
  · simp [Ue, Uo, U]; /-> ⊢ α / 2 = α - α / 2 -/ ring
  --> h : -1 < k
  · lift k to ℕ using by omega
    --> k : ℕ;  h : -1 < ↑k
    --> ⊢ Ue α β (↑k + 2) = (α + β * (↑↑k + 1) ^ 2) * Ue α β (↑k + 1) - Ue α β ↑k ∧ Uo α β (↑k + 2) = (α + β * (↑↑k + 1) ^ 2) * Uo α β (↑k + 1) - Uo α β ↑k
    rw [show (k : ℤ) + 2 = (k + 2 : ℕ) by omega, show (k : ℤ) + 1 = (k + 1 : ℕ) by omega]
    --> ⊢ Ue α β ↑(k + 2) = (α + β * (↑↑k + 1) ^ 2) * Ue α β ↑(k + 1) - Ue α β ↑k ∧ Uo α β ↑(k + 2) = (α + β * (↑↑k + 1) ^ 2) * Uo α β ↑(k + 1) - Uo α β ↑k
    simp only [Ue_nat, Uo_nat, U]
    --> ⊢ (α + β * (↑k + 1) ^ 2) * U α β 0 (k + 1) - U α β 0 k = (α + β * (↑↑k + 1) ^ 2) * U α β 0 (k + 1) - U α β 0 k ∧ (α + β * (↑k + 1) ^ 2) * U α β 1 (k + 1) - U α β 1 k = (α + β * (↑↑k + 1) ^ 2) * U α β 1 (k + 1) - U α β 1 k
    simp

lemma Gr_one (k : ℤ) : Gr α β k (k + 1) = 1 := by
  have s (k : ℤ) : Gr α β (k + 1) (k + 1 + 1) = Gr α β k (k + 1) := by
    rw [show k + 1 + 1 = k + 2 by ring, Gr, Gr, (U_rec α β k).1, (U_rec α β k).2]; /-> ⊢ Ue α β (k + 1) * ((α + β * (↑k + 1) ^ 2) * Uo α β (k + 1) - Uo α β k) - Uo α β (k + 1) * ((α + β * (↑k + 1) ^ 2) * Ue α β (k + 1) - Ue α β k) = Ue α β k * Uo α β (k + 1) - Uo α β k * Ue α β (k + 1) -/ ring
  induction k with
  --> ⊢ Gr α β 0 (0 + 1) = 1
  | zero => simp [Gr, Ue, Uo, U]
  --> k : ℕ;  ih : Gr α β (↑k) (↑k + 1) = 1  ⊢ Gr α β (↑k + 1) (↑k + 1 + 1) = 1
  | succ k ih => rw [s, ih]
  --> k : ℕ;  ih : Gr α β (-↑k) (-↑k + 1) = 1  ⊢ Gr α β (-↑k - 1) (-↑k - 1 + 1) = 1
  | pred k ih => rw [← s, sub_add_cancel, ih]

lemma Gr_step (k j : ℤ) :
    Ue α β j = Ue α β (k + 1) * Gr α β k j - Ue α β k * Gr α β (k + 1) j := by
  have := Gr_one α β k
  --> this : Gr α β k (k + 1) = 1
  simp only [Gr] at this ⊢
  --> this : Ue α β k * Uo α β (k + 1) - Uo α β k * Ue α β (k + 1) = 1
  --> ⊢ Ue α β j = Ue α β (k + 1) * (Ue α β k * Uo α β j - Uo α β k * Ue α β j) - Ue α β k * (Ue α β (k + 1) * Uo α β j - Uo α β (k + 1) * Ue α β j)
  linear_combination -Ue α β j * this

open Polynomial

lemma Gr_poly (c : ℝ) (h : ℕ) :
    ∃ P : ℝ[X], P.natDegree ≤ 2 * (h - 1) ∧ ∀ k : ℤ, Gr α β k (k + h) = P.eval (2 * k + c) := by
  induction h using Nat.twoStepInduction with
  --> ⊢ ∃ P, P.natDegree ≤ 2 * (0 - 1) ∧ ∀ (k : ℤ), Gr α β k (k + ↑0) = eval (2 * ↑k + c) P
  | zero => exact ⟨0, by simp [Gr, mul_comm]⟩
  --> ⊢ ∃ P, P.natDegree ≤ 2 * (1 - 1) ∧ ∀ (k : ℤ), Gr α β k (k + ↑1) = eval (2 * ↑k + c) P
  | one => exact ⟨1, by simp [Gr_one]⟩
  | more h a b =>
    --> a : ∃ P, P.natDegree ≤ 2 * (h - 1) ∧ ∀ (k : ℤ), Gr α β k (k + ↑h) = eval (2 * ↑k + c) P
    --> b : ∃ P, P.natDegree ≤ 2 * (h + 1 - 1) ∧ ∀ (k : ℤ), Gr α β k (k + ↑(h + 1)) = eval (2 * ↑k + c) P
    --> ⊢ ∃ P, P.natDegree ≤ 2 * (h + 2 - 1) ∧ ∀ (k : ℤ), Gr α β k (k + ↑(h + 2)) = eval (2 * ↑k + c) P
    obtain ⟨P, p1, p2⟩ := a
    --> P : ℝ[X];  p1 : P.natDegree ≤ 2 * (h - 1);  p2 : ∀ (k : ℤ), Gr α β k (k + ↑h) = eval (2 * ↑k + c) P
    obtain ⟨Q, q1, q2⟩ := b
    --> Q : ℝ[X];  q1 : Q.natDegree ≤ 2 * (h + 1 - 1)
    --> q2 : ∀ (k : ℤ), Gr α β k (k + ↑(h + 1)) = eval (2 * ↑k + c) Q
    have d : (C α + C β * (C (1 / 2) * X + C (h + 1 - c / 2)) ^ 2).natDegree ≤ 2 := by
      compute_degree
    refine ⟨_, (natDegree_sub_le_of_le (natDegree_mul_le_of_le d q1) p1).trans (by omega),
      fun k => ?_⟩
    --> k : ℤ
    --> ⊢ Gr α β k (k + ↑(h + 2)) = eval (2 * ↑k + c) ((C α + C β * (C (1 / 2) * X + C (↑h + 1 - c / 2)) ^ 2) * Q - P)
    simp only [eval_sub, eval_mul, eval_add, eval_C, eval_pow, eval_X, ← p2, ← q2]
    --> ⊢ Gr α β k (k + ↑(h + 2)) = (α + β * (1 / 2 * (2 * ↑k + c) + (↑h + 1 - c / 2)) ^ 2) * Gr α β k (k + ↑(h + 1)) - Gr α β k (k + ↑h)
    push_cast
    --> ⊢ Gr α β k (k + (↑h + 2)) = … * Gr α β k (k + (↑h + 1)) - Gr α β k (k + ↑h)
    simp only [← add_assoc, Gr, U_rec]
    --> ⊢ Ue α β k * ((α + β * (↑(k + ↑h) + 1) ^ 2) * Uo α β (k + ↑h + 1) - Uo α β (k + ↑h)) - Uo α β k * ((α + β * (↑(k + ↑h) + 1) ^ 2) * Ue α β (k + ↑h + 1) - Ue α β (k + ↑h)) = … * (Ue α β k * Uo α β (k + ↑h + 1) - Uo α β k * Ue α β (k + ↑h + 1)) - (Ue α β k * Uo α β (k + ↑h) - Uo α β k * Ue α β (k + ↑h))
    push_cast
    --> ⊢ Ue α β k * ((α + β * (↑k + ↑h + 1) ^ 2) * Uo α β (k + ↑h + 1) - Uo α β (k + ↑h)) - Uo α β k * ((α + β * (↑k + ↑h + 1) ^ 2) * Ue α β (k + ↑h + 1) - Ue α β (k + ↑h)) = …
    ring

lemma even_part (m : ℕ) (P : ℝ[X]) (h : P.natDegree ≤ 2 * m) :
    ∃ A : ℝ[X], A.natDegree ≤ m ∧ ∀ x, P.eval x + P.eval (-x) = 2 * A.eval (x ^ 2) := by
  revert P
  --> ⊢ ∀ (P : ℝ[X]), P.natDegree ≤ 2 * m → …
  refine induction_with_natDegree_le _ _ ⟨0, by simp⟩ (fun n r _ hn => ?_) ?_
  --> n : ℕ;  r : ℝ;  x✝ : r ≠ 0;  hn : n ≤ 2 * m
  --> ⊢ ∃ A, A.natDegree ≤ m ∧ ∀ (x : ℝ), eval x (C r * X ^ n) + eval (-x) (C r * X ^ n) = 2 * eval (x ^ 2) A
  · obtain ⟨k, rfl | rfl⟩ := n.even_or_odd'
    --> k : ℕ;  hn : 2 * k ≤ 2 * m
    --> ⊢ ∃ A, A.natDegree ≤ m ∧ ∀ (x : ℝ), eval x (C r * X ^ (2 * k)) + eval (-x) (C r * X ^ (2 * k)) = 2 * eval (x ^ 2) A
    · exact ⟨C r * X ^ k, (natDegree_C_mul_X_pow_le _ _).trans (by omega),
        fun x => by simp [pow_mul]; /-> x : ℝ  ⊢ r * (x ^ 2) ^ k + r * (x ^ 2) ^ k = 2 * (r * (x ^ 2) ^ k) -/ ring⟩
    --> k : ℕ;  hn : 2 * k + 1 ≤ 2 * m
    --> ⊢ ∃ A, A.natDegree ≤ m ∧ ∀ (x : ℝ), eval x (C r * X ^ (2 * k + 1)) + eval (-x) (C r * X ^ (2 * k + 1)) = 2 * eval (x ^ 2) A
    · exact ⟨0, by simp [pow_succ _ (2 * k), pow_mul]⟩
  --> ⊢ ∀ (f g : ℝ[X]), f.natDegree < g.natDegree → g.natDegree ≤ 2 * m → (∃ A, A.natDegree ≤ m ∧ ∀ (x : ℝ), eval x f + eval (-x) f = 2 * eval (x ^ 2) A) → (∃ A, A.natDegree ≤ m ∧ ∀ (x : ℝ), eval x g + eval (-x) g = 2 * eval (x ^ 2) A) → ∃ A, A.natDegree ≤ m ∧ ∀ (x : ℝ), eval x (f + g) + eval (-x) (f + g) = 2 * eval (x ^ 2) A
  · rintro f g - - ⟨A, a1, a2⟩ ⟨B, b1, b2⟩
    --> f g A : ℝ[X];  a1 : A.natDegree ≤ m;  a2 : ∀ (x : ℝ), eval x f + eval (-x) f = 2 * eval (x ^ 2) A
    --> B : ℝ[X];  b1 : B.natDegree ≤ m;  b2 : ∀ (x : ℝ), eval x g + eval (-x) g = 2 * eval (x ^ 2) B
    exact ⟨A + B, natDegree_add_le_of_degree_le a1 b1, fun x => by simp; /-> x : ℝ  ⊢ eval x f + eval x g + (eval (-x) f + eval (-x) g) = 2 * (eval (x ^ 2) A + eval (x ^ 2) B) -/ linarith [a2 x, b2 x]⟩

lemma Gr_interp (m h : ℕ) (hh : h ≤ m + 1) (k : ℤ) (v : ℕ → ℝ)
    (hv : ∀ c, v c = ((2 * c + h % 2) ^ 2 : ℕ)) :
    Gr α β k (k + h) = ∑ c ∈ range (m + 1),
      (∏ l ∈ range (m + 1), if l ≠ c then (2 * (k : ℝ) + h) ^ 2 - v l else 1) /
      (∏ l ∈ range (m + 1), if l ≠ c then v c - v l else 1) *
      Gr α β (c - (h / 2 : ℕ)) (c - (h / 2 : ℕ) + h) := by
  obtain ⟨P, p1, p2⟩ := Gr_poly α β h h
  --> P : ℝ[X];  p1 : P.natDegree ≤ 2 * (h - 1);  p2 : ∀ (k : ℤ), Gr α β k (k + ↑h) = eval (2 * ↑k + ↑h) P
  obtain ⟨A, a1, a2⟩ := even_part m P (by omega)
  --> A : ℝ[X];  a1 : A.natDegree ≤ m;  a2 : ∀ (x : ℝ), eval x P + eval (-x) P = 2 * eval (x ^ 2) A
  have e (k : ℤ) : Gr α β k (k + h) = A.eval ((2 * (k : ℝ) + h) ^ 2) := by
    have b := a2 (2 * k + h)
    --> b : eval (2 * ↑k + ↑h) P + eval (-(2 * ↑k + ↑h)) P = 2 * eval ((2 * ↑k + ↑h) ^ 2) A
    rw [show -(2 * (k : ℝ) + h) = 2 * (-(k + h) : ℤ) + h by push_cast; ring, ← p2, ← p2,
      show -(k + h) + h = -k by ring] at b
    --> b : Gr α β k (k + ↑h) + Gr α β (-(k + ↑h)) (-k) = 2 * eval ((2 * ↑k + ↑h) ^ 2) A
    simp only [Gr, Ue_neg, Uo_neg] at b ⊢
    --> b : Ue α β k * Uo α β (k + ↑h) - Uo α β k * Ue α β (k + ↑h) + (Ue α β (k + ↑h) * -Uo α β k - -Uo α β (k + ↑h) * Ue α β k) = 2 * eval ((2 * ↑k + ↑h) ^ 2) A
    --> ⊢ Ue α β k * Uo α β (k + ↑h) - Uo α β k * Ue α β (k + ↑h) = eval ((2 * ↑k + ↑h) ^ 2) A
    linarith
  have L := Lagrange.eq_interpolate (f := A) (s := range (m + 1)) (v := v)
    (fun a _ b _ e => by
      --> a : ℕ;  x✝¹ : a ∈ ↑(range (m + 1));  b : ℕ;  x✝ : b ∈ ↑(range (m + 1));  e : v a = v b  ⊢ a = b
      rw [hv, hv, Nat.cast_inj] at e
      --> e : (2 * a + h % 2) ^ 2 = (2 * b + h % 2) ^ 2
      have := Nat.pow_left_injective two_ne_zero e
      --> this : 2 * a + h % 2 = 2 * b + h % 2
      omega)
    ((degree_le_of_natDegree_le a1).trans_lt (by rw [card_range]; /-> ⊢ ↑m < ↑(m + 1) -/ exact_mod_cast m.lt_succ_self))
  --> L : A = (Lagrange.interpolate (range (m + 1)) v) fun i => eval (v i) A
  rw [e, L, Lagrange.interpolate_apply, eval_finsetSum]
  --> ⊢ ∑ i ∈ range (m + 1), eval ((2 * ↑k + ↑h) ^ 2) (C (eval (v i) A) * Lagrange.basis (range (m + 1)) v i) = …
  refine sum_congr rfl fun c _ => ?_
  --> c : ℕ;  x✝ : c ∈ range (m + 1)
  --> ⊢ eval ((2 * ↑k + ↑h) ^ 2) (C (eval (v c) A) * Lagrange.basis (range (m + 1)) v c) = …
  rw [eval_mul, eval_C, mul_comm, e]
  --> ⊢ eval ((2 * ↑k + ↑h) ^ 2) (Lagrange.basis (range (m + 1)) v c) * eval (v c) A = … * eval ((2 * ↑(↑c - ↑(h / 2)) + ↑h) ^ 2) A
  congr 1
  --> ⊢ eval ((2 * ↑k + ↑h) ^ 2) (Lagrange.basis (range (m + 1)) v c) = (∏ l ∈ range (m + 1), if l ≠ c then (2 * ↑k + ↑h) ^ 2 - v l else 1) / ∏ l ∈ range (m + 1), if l ≠ c then v c - v l else 1
  · rw [← prod_filter, ← prod_filter, filter_ne', ← prod_div_distrib, Lagrange.basis, eval_prod]
    --> ⊢ ∏ j ∈ (range (m + 1)).erase c, eval ((2 * ↑k + ↑h) ^ 2) (Lagrange.basisDivisor (v c) (v j)) = ∏ x ∈ (range (m + 1)).erase c, ((2 * ↑k + ↑h) ^ 2 - v x) / (v c - v x)
    exact prod_congr rfl fun l _ => by simp [Lagrange.basisDivisor, div_eq_inv_mul]
  --> ⊢ eval (v c) A = eval ((2 * ↑(↑c - ↑(h / 2)) + ↑h) ^ 2) A
  · rw [hv, Nat.cast_pow]
    --> ⊢ eval (↑(2 * c + h % 2) ^ 2) A = eval ((2 * ↑(↑c - ↑(h / 2)) + ↑h) ^ 2) A
    congr 2
    --> ⊢ ↑(2 * c + h % 2) = 2 * ↑(↑c - ↑(h / 2)) + ↑h
    rw [← Int.cast_natCast, show ((2 * c + h % 2 : ℕ) : ℤ) = 2 * (c - (h / 2 : ℕ)) + h by omega]
    --> ⊢ ↑(2 * (↑c - ↑(h / 2)) + ↑h) = 2 * ↑(↑c - ↑(h / 2)) + ↑h
    simp only [Int.cast_add, Int.cast_mul, Int.cast_ofNat, Int.cast_natCast]

end Gas
end

/-! ## 4. The exponential of a sum of fractions, by binary splitting -/
noncomputable section
namespace Gas
open Finset Real

structure Split where
  P : ℕ
  Q : ℕ
  T : ℕ

def Split.add (l r : Split) : Split :=
  ⟨Nat.mul l.P r.P, Nat.mul l.Q r.Q, Nat.add (Nat.mul l.T r.Q) (Nat.mul l.P r.T)⟩

def term (x : ℝ) (k : ℕ) : ℝ := x ^ k / k.factorial

/-- `s` describes the terms of the exponential series after `a`, up to `b`. -/
def Split.Ok (s : Split) (x : ℝ) (a b : ℕ) : Prop :=
  term x b * s.Q = term x a * s.P ∧
    (∑ k ∈ range (b + 1), term x k - ∑ k ∈ range (a + 1), term x k) * s.Q = term x a * s.T

lemma Split.Ok.add {l r : Split} {x : ℝ} {a b c : ℕ} (hl : l.Ok x a b) (hr : r.Ok x b c) :
    (l.add r).Ok x a c := by
  simp only [Ok, Split.add, Nat.mul_eq, Nat.add_eq]
  --> ⊢ term x c * ↑(l.Q * r.Q) = term x a * ↑(l.P * r.P) ∧ (∑ k ∈ range (c + 1), term x k - ∑ k ∈ range (a + 1), term x k) * ↑(l.Q * r.Q) = term x a * ↑(l.T * r.Q + l.P * r.T)
  push_cast
  --> ⊢ term x c * (↑l.Q * ↑r.Q) = term x a * (↑l.P * ↑r.P) ∧ … * (↑l.Q * ↑r.Q) = term x a * (↑l.T * ↑r.Q + ↑l.P * ↑r.T)
  exact ⟨by linear_combination l.Q * hr.1 + r.P * hl.1,
    by linear_combination l.Q * hr.2 + r.Q * hl.2 + r.T * hl.1⟩

lemma one_ok (c : ℕ) {q : ℕ} (hq : 0 < q) (a : ℕ) :
    Split.Ok ⟨c, (a + 1) * q, c⟩ (c / q) a (a + 1) := by
  rw [Split.Ok, sum_range_succ _ (a + 1), add_sub_cancel_left, and_self]
  --> ⊢ term (↑c / ↑q) (a + 1) * ↑….Q = term (↑c / ↑q) a * ↑{ P := c, Q := (a + 1) * q, T := c }.P
  simp only [term, Nat.factorial_succ, pow_succ]
  --> ⊢ (↑c / ↑q) ^ a * (↑c / ↑q) / ↑((a + 1) * a.factorial) * ↑((a + 1) * q) = (↑c / ↑q) ^ a / ↑a.factorial * ↑c
  push_cast
  --> ⊢ (↑c / ↑q) ^ a * (↑c / ↑q) / ((↑a + 1) * ↑a.factorial) * ((↑a + 1) * ↑q) = (↑c / ↑q) ^ a / ↑a.factorial * ↑c
  field_simp

def few (c q a len : ℕ) : Split :=
  Nat.rec ⟨1, 1, 0⟩ (fun i s => s.add ⟨c, (a + i + 1) * q, c⟩) len

lemma few_ok (c : ℕ) {q : ℕ} (hq : 0 < q) (a len : ℕ) : (few c q a len).Ok (c / q) a (a + len) := by
  induction len with
  --> ⊢ (few c q a 0).Ok (↑c / ↑q) a (a + 0)
  | zero => simp [few, Split.Ok]
  --> i : ℕ;  ih : (few c q a i).Ok (↑c / ↑q) a (a + i)  ⊢ (few c q a (i + 1)).Ok (↑c / ↑q) a (a + (i + 1))
  | succ i ih => exact ih.add (one_ok c hq _)


def eight (c q a : ℕ) : Split :=
  let f1 := Nat.add a 8
  let f2 := Nat.mul f1 (Nat.add a 7)
  let f3 := Nat.mul f2 (Nat.add a 6)
  let f4 := Nat.mul f3 (Nat.add a 5)
  let f5 := Nat.mul f4 (Nat.add a 4)
  let f6 := Nat.mul f5 (Nat.add a 3)
  let f7 := Nat.mul f6 (Nat.add a 2)
  ⟨c.pow 8, (q.pow 8).mul (f7.mul (Nat.add a 1)),
    c.pow 8 |>.add (((c.pow 7).mul q).mul f1) |>.add (((c.pow 6).mul (q.pow 2)).mul f2)
      |>.add (((c.pow 5).mul (q.pow 3)).mul f3) |>.add (((c.pow 4).mul (q.pow 4)).mul f4)
      |>.add (((c.pow 3).mul (q.pow 5)).mul f5) |>.add (((c.pow 2).mul (q.pow 6)).mul f6)
      |>.add ((c.mul (q.pow 7)).mul f7)⟩

lemma eight_eq (c q a : ℕ) : eight c q a = few c q a 8 := by
  have s (i) : few c q a (i + 1) = (few c q a i).add ⟨c, (a + i + 1) * q, c⟩ := rfl
  have z : few c q a 0 = ⟨1, 1, 0⟩ := rfl
  simp only [s, z, eight, Split.add, Nat.mul_eq, Nat.add_eq, Nat.pow_eq, Split.mk.injEq]
  refine ⟨?_, ?_, ?_⟩ <;> ring

def many (c q depth : ℕ) : ℕ → ℕ → Split :=
  Nat.rec (fun a len => cond (len.beq 8) (eight c q a) (few c q a len))
    (fun d f a len =>
      let h := Nat.mul 8 (Nat.pow 2 d)
      cond (len.ble h) (f a len) ((f a h).add (f (a.add h) (len.sub h)))) depth

lemma many_ok (c : ℕ) {q : ℕ} (hq : 0 < q) (d a len : ℕ) :
    (many c q d a len).Ok (c / q) a (a + len) := by
  induction d generalizing a len with
  | zero =>
    --> ⊢ (many c q 0 a len).Ok (↑c / ↑q) a (a + len)
    change Split.Ok (cond _ _ _) _ _ _
    --> ⊢ (bif len.beq 8 then eight c q a else few c q a len).Ok (↑c / ↑q) a (a + len)
    cases h : len.beq 8
    --> h : len.beq 8 = false  ⊢ (bif false then eight c q a else few c q a len).Ok (↑c / ↑q) a (a + len)
    · exact few_ok c hq a len
    --> h : len.beq 8 = true  ⊢ (bif true then eight c q a else few c q a len).Ok (↑c / ↑q) a (a + len)
    · rw [cond_true, eight_eq, Nat.eq_of_beq_eq_true h]; /-> ⊢ (few c q a 8).Ok (↑c / ↑q) a (a + 8) -/ exact few_ok c hq a 8
  | succ d ih =>
    --> ih : ∀ (a len : ℕ), (many c q d a len).Ok (↑c / ↑q) a (a + len)
    --> ⊢ (many c q (d + 1) a len).Ok (↑c / ↑q) a (a + len)
    change Split.Ok (cond (len.ble (8 * 2 ^ d)) _ _) _ _ _
    cases h : len.ble (8 * 2 ^ d)
    --> h : len.ble (8 * 2 ^ d) = false  ⊢ (long)
    · have : ¬len ≤ 8 * 2 ^ d := by rw [← Nat.ble_eq, h]; /-> ⊢ ¬false = true -/ simp
      rw [show a + len = a + 8 * 2 ^ d + (len - 8 * 2 ^ d) by omega]
      exact (ih _ _).add (ih _ _)
    --> h : len.ble (8 * 2 ^ d) = true  ⊢ (long)
    · exact ih _ _

inductive Series
  | leaf (c q depth len : ℕ)
  | node (l r : Series)

/-- `T / Q` is about `exp (num / den)`. -/
structure Approx where
  T : ℕ
  Q : ℕ
  num : ℕ
  den : ℕ
  count : ℕ
  ok : Bool

def Approx.leaf (R c q len : ℕ) (s : Split) : Approx :=
  ⟨s.Q + s.T, s.Q, c, q, 1, Nat.ble 1 q && Nat.ble 1 s.Q && Nat.ble (2 * c) ((len + 2) * q) &&
    Nat.ble (2 * c * s.P * R) (s.Q * ((len + 1) * q))⟩

def Approx.mul (a b : Approx) : Approx :=
  ⟨a.T * b.T, a.Q * b.Q, a.num * b.den + a.den * b.num, a.den * b.den, a.count + b.count,
    a.ok && b.ok⟩

def Series.eval (R : ℕ) (s : Series) : Approx :=
  s.rec (fun c q d len => .leaf R c q len (many c q d 0 len)) fun _ _ a b => a.mul b

lemma log_near {x y e : ℝ} (hx : 0 < x) (hy : 0 < y) (h1 : x - y ≤ e * y) (h2 : y - x ≤ e * x) :
    |log x - log y| ≤ e := by
  have k {x y : ℝ} (hx : 0 < x) (hy : 0 < y) (h : x - y ≤ e * y) : log x - log y ≤ e := by
    rw [← log_div hx.ne' hy.ne']
    --> ⊢ log (x / y) ≤ e
    refine (log_le_sub_one_of_pos (by positivity)).trans ?_
    --> ⊢ x / y - 1 ≤ e
    rwa [div_sub_one hy.ne', div_le_iff₀ hy]
  exact abs_sub_le_iff.2 ⟨k hx hy h1, k hy hx h2⟩

def Approx.Ok (a : Approx) (R : ℕ) : Prop :=
  a.ok = true → 0 < a.T ∧ 0 < a.Q ∧ 0 < a.den ∧ |log (a.T / a.Q) - a.num / a.den| ≤ a.count / R

lemma leaf_ok {R c q len : ℕ} {s : Split} (hR : 0 < R) (h : 0 < q → s.Ok (c / q) 0 len) :
    (Approx.leaf R c q len s).Ok R := by
  simp only [Approx.Ok, Approx.leaf, Bool.and_eq_true, Nat.ble_eq]
  --> ⊢ ((1 ≤ q ∧ 1 ≤ s.Q) ∧ 2 * c ≤ (len + 2) * q) ∧ 2 * c * s.P * R ≤ s.Q * ((len + 1) * q) → 0 < s.Q + s.T ∧ 0 < s.Q ∧ 0 < q ∧ |log (↑(s.Q + s.T) / ↑s.Q) - ↑c / ↑q| ≤ ↑1 / ↑R
  rintro ⟨⟨⟨hq : 0 < q, hQ : 0 < s.Q⟩, h1⟩, h2⟩
  --> h2 : 2 * c * s.P * R ≤ s.Q * ((len + 1) * q);  h1 : 2 * c ≤ (len + 2) * q;  hq : 0 < q;  hQ : 0 < s.Q
  refine ⟨by omega, hQ, hq, ?_⟩
  --> ⊢ |log (↑(s.Q + s.T) / ↑s.Q) - ↑c / ↑q| ≤ ↑1 / ↑R
  obtain ⟨e1, e2⟩ := h hq
  --> e1 : term (↑c / ↑q) len * ↑s.Q = term (↑c / ↑q) 0 * ↑s.P
  --> e2 : (∑ k ∈ range (len + 1), term (↑c / ↑q) k - ∑ k ∈ range (0 + 1), term (↑c / ↑q) k) * ↑s.Q = term (↑c / ↑q) 0 * ↑s.T
  have t0 (x : ℝ) : term x 0 = 1 := by simp [term]
  simp only [zero_add, range_one, sum_singleton, t0, one_mul] at e1 e2
  --> e1 : term (↑c / ↑q) len * ↑s.Q = ↑s.P
  --> e2 : (∑ k ∈ range (len + 1), term (↑c / ↑q) k - 1) * ↑s.Q = ↑s.T
  have x0 : (0 : ℝ) ≤ c / q := by positivity
  have e3 : ((s.Q + s.T : ℕ) : ℝ) / s.Q = ∑ k ∈ range (len + 1), term (c / q) k := by
    push_cast; rw [← e2]; field_simp; /-> ⊢ 1 + (∑ x ∈ range (len + 1), term (↑c / ↑q) x - 1) = ∑ x ∈ range (len + 1), term (↑c / ↑q) x -/ ring
  have ge : 1 ≤ ((s.Q + s.T : ℕ) : ℝ) / s.Q := by rw [one_le_div (by positivity)]; /-> ⊢ ↑s.Q ≤ ↑(s.Q + s.T) -/ simp
  rify at h1 h2
  --> h1 : 2 * ↑c ≤ (↑len + 2) * ↑q;  h2 : 2 * ↑c * ↑s.P * ↑R ≤ ↑s.Q * ((↑len + 1) * ↑q)
  have b (x : ℝ) (n : ℕ) (h0 : 0 ≤ x) (h : x / n.succ ≤ 1 / 2) :
      |exp x - ∑ k ∈ range n, term x k| ≤ term x n * 2 := by
    have := Complex.exp_bound' (x := x) (n := n) (by rwa [Complex.norm_of_nonneg h0])
    --> this : ‖Complex.exp ↑x - ∑ m ∈ range n, ↑x ^ m / ↑m.factorial‖ ≤ ‖↑x‖ ^ n / ↑n.factorial * 2
    rw [Complex.norm_of_nonneg h0] at this
    --> this : ‖Complex.exp ↑x - ∑ m ∈ range n, ↑x ^ m / ↑m.factorial‖ ≤ x ^ n / ↑n.factorial * 2
    unfold term
    --> ⊢ |rexp x - ∑ k ∈ range n, x ^ k / ↑k.factorial| ≤ x ^ n / ↑n.factorial * 2
    exact_mod_cast this
  have b := b _ (len + 1) x0 (by push_cast; field_simp; /-> ⊢ ↑c * 2 ≤ ↑q * (↑len + 1 + 1) -/ linarith)
  --> b : |rexp (↑c / ↑q) - ∑ k ∈ range (len + 1), term (↑c / ↑q) k| ≤ term (↑c / ↑q) (len + 1) * 2
  have t : term (c / q) (len + 1) * 2 ≤ 1 / R := by
    have e := ((h hq).add (one_ok c hq len)).1
    --> e : term (↑c / ↑q) (len + 1) * ↑(s.add { P := c, Q := (len + 1) * q, T := c }).Q = term (↑c / ↑q) 0 * ↑(s.add { P := c, Q := (len + 1) * q, T := c }).P
    simp only [Split.add, Nat.mul_eq, t0] at e
    --> e : term (↑c / ↑q) (len + 1) * ↑(s.Q * ((len + 1) * q)) = 1 * ↑(s.P * c)
    push_cast at e
    --> e : term (↑c / ↑q) (len + 1) * (↑s.Q * ((↑len + 1) * ↑q)) = 1 * (↑s.P * ↑c)
    rw [eq_div_of_mul_eq (by positivity) e]
    --> ⊢ 1 * (↑s.P * ↑c) / (↑s.Q * ((↑len + 1) * ↑q)) * 2 ≤ 1 / ↑R
    field_simp
    --> ⊢ ↑s.P * ↑c * 2 * ↑R ≤ ↑s.Q * (↑len + 1) * ↑q
    linarith
  rw [← e3] at b
  --> b : |rexp (↑c / ↑q) - ↑(s.Q + s.T) / ↑s.Q| ≤ term (↑c / ↑q) (len + 1) * 2
  obtain ⟨b1, b2⟩ := abs_sub_le_iff.1 (b.trans t)
  --> b1 : rexp (↑c / ↑q) - ↑(s.Q + s.T) / ↑s.Q ≤ 1 / ↑R
  --> b2 : ↑(s.Q + s.T) / ↑s.Q - rexp (↑c / ↑q) ≤ 1 / ↑R
  simpa using log_near (e := 1 / R) (one_pos.trans_le ge) (exp_pos (c / q))
    (b2.trans (le_mul_of_one_le_right (by positivity) (one_le_exp x0)))
    (b1.trans (le_mul_of_one_le_right (by positivity) ge))

lemma mul_ok {a b : Approx} {R : ℕ} (ha : a.Ok R) (hb : b.Ok R) : (a.mul b).Ok R := by
  simp only [Approx.Ok, Approx.mul, Bool.and_eq_true]
  --> ⊢ a.ok = true ∧ b.ok = true → 0 < a.T * b.T ∧ 0 < a.Q * b.Q ∧ 0 < a.den * b.den ∧ |log (↑(a.T * b.T) / ↑(a.Q * b.Q)) - ↑(a.num * b.den + a.den * b.num) / ↑(a.den * b.den)| ≤ ↑(a.count + b.count) / ↑R
  intro h
  --> h : a.ok = true ∧ b.ok = true
  obtain ⟨a1, a2, a3, a4⟩ := ha h.1
  --> a1 : 0 < a.T;  a2 : 0 < a.Q;  a3 : 0 < a.den
  --> a4 : |log (↑a.T / ↑a.Q) - ↑a.num / ↑a.den| ≤ ↑a.count / ↑R
  obtain ⟨b1, b2, b3, b4⟩ := hb h.2
  --> b1 : 0 < b.T;  b2 : 0 < b.Q;  b3 : 0 < b.den
  --> b4 : |log (↑b.T / ↑b.Q) - ↑b.num / ↑b.den| ≤ ↑b.count / ↑R
  refine ⟨by positivity, by positivity, by positivity, ?_⟩
  --> ⊢ |log (↑(a.T * b.T) / ↑(a.Q * b.Q)) - ↑(a.num * b.den + a.den * b.num) / ↑(a.den * b.den)| ≤ ↑(a.count + b.count) / ↑R
  push_cast
  --> ⊢ |log (↑a.T * ↑b.T / (↑a.Q * ↑b.Q)) - (↑a.num * ↑b.den + ↑a.den * ↑b.num) / (↑a.den * ↑b.den)| ≤ (↑a.count + ↑b.count) / ↑R
  rw [mul_div_mul_comm, log_mul (by positivity) (by positivity),
    ← div_add_div _ _ (by positivity) (by positivity), add_sub_add_comm, add_div]
  --> ⊢ |log (↑a.T / ↑a.Q) - ↑a.num / ↑a.den + (log (↑b.T / ↑b.Q) - ↑b.num / ↑b.den)| ≤ ↑a.count / ↑R + ↑b.count / ↑R
  exact (abs_add_le _ _).trans (add_le_add a4 b4)

lemma eval_ok {R : ℕ} (hR : 0 < R) (s : Series) : (s.eval R).Ok R := by
  induction s with
  --> c q d len : ℕ  ⊢ (Series.eval R (Series.leaf c q d len)).Ok R
  | leaf c q d len => exact leaf_ok hR fun hq => by simpa using many_ok c hq d 0 len
  --> l r : Series;  a : (Series.eval R l).Ok R;  b : (Series.eval R r).Ok R
  --> ⊢ (Series.eval R (l.node r)).Ok R
  | node l r a b => exact mul_ok a b

/-- Checks that `1 + log (y / d) - p / d` lies between `(low + 1) / R` and `(high - 1) / R`. -/
def between (a : Approx) (R y p d low high : ℕ) : Bool :=
  let u := y * a.Q
  let v := d * a.T
  let e := (u - v + (v - u)) * R
  let w := a.den * d
  let x := (w + a.num * d) * R
  let z := a.den * p * R
  a.ok && Nat.ble 1 y && Nat.ble 1 d && e.ble u && e.ble v &&
    ((low + a.count + 2) * w + z).ble x && (x + (a.count + 2) * w).ble (high * w + z)

lemma between_ok {a : Approx} {R y p d low high : ℕ} (hR : 0 < R) (ha : a.Ok R)
    (h : between a R y p d low high = true) :
    low / R + 1 / R ≤ 1 + log (y / d) - p / d ∧ 1 + log (y / d) - p / d + 1 / R ≤ high / R := by
  simp only [between, Bool.and_eq_true, Nat.ble_eq] at h
  --> h : (((((a.ok = true ∧ 1 ≤ y) ∧ 1 ≤ d) ∧ (y * a.Q - d * a.T + (d * a.T - y * a.Q)) * R ≤ y * a.Q) ∧ (y * a.Q - d * a.T + (d * a.T - y * a.Q)) * R ≤ d * a.T) ∧ (low + a.count + 2) * (a.den * d) + a.den * p * R ≤ (a.den * d + a.num * d) * R) ∧ (a.den * d + a.num * d) * R + (a.count + 2) * (a.den * d) ≤ high * (a.den * d) + a.den * p * R
  obtain ⟨⟨⟨⟨⟨⟨h, hy : 0 < y⟩, hd : 0 < d⟩, e1⟩, e2⟩, l⟩, u⟩ := h
  --> u : (a.den * d + a.num * d) * R + (a.count + 2) * (a.den * d) ≤ high * (a.den * d) + a.den * p * R
  --> l : (low + a.count + 2) * (a.den * d) + a.den * p * R ≤ (a.den * d + a.num * d) * R
  --> e2 : (y * a.Q - d * a.T + (d * a.T - y * a.Q)) * R ≤ d * a.T
  --> e1 : (y * a.Q - d * a.T + (d * a.T - y * a.Q)) * R ≤ y * a.Q;  hd : 0 < d;  h : a.ok = true
  --> hy : 0 < y
  obtain ⟨a1, a2, a3, a4⟩ := ha h
  --> a1 : 0 < a.T;  a2 : 0 < a.Q;  a3 : 0 < a.den
  --> a4 : |log (↑a.T / ↑a.Q) - ↑a.num / ↑a.den| ≤ ↑a.count / ↑R
  obtain ⟨e, he, f1, f2⟩ : ∃ e, y * a.Q - d * a.T + (d * a.T - y * a.Q) = e ∧
    y * a.Q ≤ d * a.T + e ∧ d * a.T ≤ y * a.Q + e := ⟨_, rfl, by omega, by omega⟩
  rw [he] at e1 e2
  --> e2 : e * R ≤ d * a.T;  e1 : e * R ≤ y * a.Q
  have f1 := Nat.mul_le_mul_right R f1
  --> f1 : y * a.Q * R ≤ (d * a.T + e) * R
  have f2 := Nat.mul_le_mul_right R f2
  --> f2 : d * a.T * R ≤ (y * a.Q + e) * R
  rify at e1 e2 f1 f2 l u
  --> e1 : ↑e * ↑R ≤ ↑y * ↑a.Q;  e2 : ↑e * ↑R ≤ ↑d * ↑a.T;  f1 : ↑y * ↑a.Q * ↑R ≤ (↑d * ↑a.T + ↑e) * ↑R
  --> f2 : ↑d * ↑a.T * ↑R ≤ (↑y * ↑a.Q + ↑e) * ↑R
  --> l : (↑low + ↑a.count + 2) * (↑a.den * ↑d) + ↑a.den * ↑p * ↑R ≤ (↑a.den * ↑d + ↑a.num * ↑d) * ↑R
  --> u : (↑a.den * ↑d + ↑a.num * ↑d) * ↑R + (↑a.count + 2) * (↑a.den * ↑d) ≤ ↑high * (↑a.den * ↑d) + ↑a.den * ↑p * ↑R
  have n : |log (y / d) - log (a.T / a.Q)| ≤ 1 / R :=
    log_near (by positivity) (by positivity) (by field_simp; linarith) (by field_simp; /-> ⊢ (↑a.T * ↑d - ↑a.Q * ↑y) * ↑R ≤ ↑a.Q * ↑y -/ linarith)
  have l : (low / R + a.count / R + 2 * (1 / R) + p / d : ℝ) ≤ 1 + a.num / a.den := by
    field_simp; /-> ⊢ ((↑low + ↑a.count + 2) * ↑d + ↑R * ↑p) * ↑a.den ≤ ↑R * ↑d * (↑a.den + ↑a.num) -/ linarith
  have u : (1 + a.num / a.den + a.count / R + 2 * (1 / R) : ℝ) ≤ high / R + p / d := by
    field_simp; /-> ⊢ ((↑a.den + ↑a.num) * ↑R + ↑a.den * ↑a.count + ↑a.den * 2) * ↑d ≤ ↑a.den * (↑high * ↑d + ↑R * ↑p) -/ linarith
  rw [abs_le] at n a4
  --> a4 : -(↑a.count / ↑R) ≤ log (↑a.T / ↑a.Q) - ↑a.num / ↑a.den ∧ log (↑a.T / ↑a.Q) - ↑a.num / ↑a.den ≤ ↑a.count / ↑R
  --> n : -(1 / ↑R) ≤ log (↑y / ↑d) - log (↑a.T / ↑a.Q) ∧ log (↑y / ↑d) - log (↑a.T / ↑a.Q) ≤ 1 / ↑R
  constructor <;> linarith [n.1, n.2, a4.1, a4.2]

end Gas
end

/-! ## 5. The long arithmetic of `numerics.py` is sound -/
noncomputable section
namespace Gas
open Finset Numerics
attribute [local irreducible] n m half babies giants near places width tauBits

lemma one_le_B : 1 ≤ B := one_le_pow₀ one_le_two
lemma B_pos : 0 < B := one_pos.trans_le one_le_B
lemma E_pos : 0 < E := one_div_pos.2 B_pos
lemma E_le : E ≤ 1 := (div_le_one B_pos).2 one_le_B
lemma B_E : B * E = 1 := mul_one_div_cancel B_pos.ne'

def val (x : ℕ → ℝ) : ℝ := ∑ i ∈ range n, x i * E ^ i
def total (x : ℕ → ℝ) : ℝ := ∑ i ∈ range n, |x i|
def nrm (x : ℕ → ℕ → ℝ) (s : ℕ) : ℝ := ∑ i ∈ range n, part s i (x 0 i) (x 1 i)

def carried (s : ℕ → ℝ) (i : ℕ) : ℝ :=
  limb (s i) (carry i (s i) (s (i + 1))) (carry (i + 1) (s (i + 1)) (s (i + 1 + 1)))

def flat (X Y : ℕ → ℕ → ℕ → ℝ) (d i : ℕ) : ℝ := ∑ l ∈ range ((d + 1) * (i + 1) * 2),
  X (l % 2) (l / 2 / (i + 1)) (l / 2 % (i + 1)) * Y (l % 2) (d - l / 2 / (i + 1)) (i - l / 2 % (i + 1))

/-- `X 0 * Y 0 + X 1 * Y 1`, without its last `k` limbs. -/
def dot (k : ℕ) (X Y : ℕ → ℕ → ℕ → ℝ) (d : ℕ) : ℕ → ℝ := carried fun i =>
  if i < n - k then flat X Y d i else 0

def values (p : ℕ) (x : ℕ → ℝ) (i : ℕ) : ℝ := ∑ l ∈ range group, x (i * group + l) * power p l

def products (k : ℕ) (X Y : ℕ → ℕ → ℕ → ℝ) (p d i : ℕ) : ℝ :=
  if i * group < n - k then flat (fun g e => values p (X g e)) (fun g e => values p (Y g e)) d i else 0

/-- The same as `dot`, by Toom's method. -/
def toom (k : ℕ) (X Y : ℕ → ℕ → ℕ → ℝ) (d : ℕ) : ℕ → ℝ := carried fun i =>
  if i < n - k then (∑ p ∈ range points,
    recover i p (products k X Y p d (i / group)) (products k X Y p d (i / group - 1))) / common else 0

def lin (k : ℕ) (a : ℕ → ℝ) (X : ℕ → ℕ → ℕ → ℝ) (d : ℕ) : ℕ → ℝ := carried fun i =>
  if i < n - k then ∑ l ∈ range (m + 1), a l * X l d i else 0

/-- At `t`, the long number `x` is within `e` of `v`. -/
def Near (t : ℝ) (x : ℕ → ℕ → ℝ) (e v : ℝ) : Prop := |val (x 0) + t * val (x 1) - v| ≤ e

lemma val_carried (s : ℕ → ℝ) : val (carried s) = val s := by
  have h := sum_range_sub (fun i => B * carry i (s i) (s (i + 1)) * E ^ i) n
  --> h : ∑ i ∈ range n, (B * carry (i + 1) (s (i + 1)) (s (i + 1 + 1)) * E ^ (i + 1) - B * carry i (s i) (s (i + 1)) * E ^ i) = B * carry n (s n) (s (n + 1)) * E ^ n - B * carry 0 (s 0) (s (0 + 1)) * E ^ 0
  rw [show carry n _ _ = 0 from if_pos (.inr rfl), show carry 0 _ _ = 0 from if_pos (.inl rfl)] at h
  --> h : … = B * 0 * E ^ n - B * 0 * E ^ 0
  simp only [mul_zero, zero_mul, sub_self] at h
  --> h : ∑ i ∈ range n, (B * carry (i + 1) (s (i + 1)) (s (i + 1 + 1)) * E ^ (i + 1) - B * carry i (s i) (s (i + 1)) * E ^ i) = 0
  rw [← sub_eq_zero, ← h, val, val, ← sum_sub_distrib]
  --> ⊢ ∑ x ∈ range n, (carried s x * E ^ x - s x * E ^ x) = ∑ i ∈ range n, (B * carry (i + 1) (s (i + 1)) (s (i + 1 + 1)) * E ^ (i + 1) - B * carry i (s i) (s (i + 1)) * E ^ i)
  refine sum_congr rfl fun i _ => ?_
  --> i : ℕ;  x✝ : i ∈ range n  ⊢ carried s i * E ^ i - s i * E ^ i = … - …
  simp only [carried, limb]
  --> ⊢ (s i - B * carry i (s i) (s (i + 1)) + …) * E ^ i - s i * E ^ i = B * carry (i + 1) (s (i + 1)) (s (i + 1 + 1)) * E ^ (i + 1) - …
  linear_combination -carry (i + 1) (s (i + 1)) (s (i + 1 + 1)) * E ^ i * B_E

lemma cut_term (a : ℝ) (i k : ℕ) : |(if i < k then a else 0) * E ^ i - a * E ^ i| ≤ |a| * E ^ k := by
  have := E_pos
  --> this : 0 < E
  split_ifs with h
  --> h : i < k  ⊢ |a * E ^ i - a * E ^ i| ≤ |a| * E ^ k
  · rw [sub_self, abs_zero]; /-> ⊢ 0 ≤ |a| * E ^ k -/ positivity
  --> h : ¬i < k  ⊢ |0 * E ^ i - a * E ^ i| ≤ |a| * E ^ k
  · rw [zero_mul, zero_sub, abs_neg, abs_mul, abs_of_pos (pow_pos this i)]
    --> ⊢ |a| * E ^ i ≤ |a| * E ^ k
    exact mul_le_mul_of_nonneg_left (pow_le_pow_of_le_one this.le E_le (by omega)) (abs_nonneg _)

lemma val_cut (x : ℕ → ℝ) (k : ℕ) :
    |val (fun i => if i < k then x i else 0) - val x| ≤ total x * E ^ k := by
  rw [val, val, total, ← sum_sub_distrib, sum_mul]
  --> ⊢ |∑ x_1 ∈ range n, ((if x_1 < k then x x_1 else 0) * E ^ x_1 - x x_1 * E ^ x_1)| ≤ ∑ i ∈ range n, |x i| * E ^ k
  exact (abs_sum_le_sum_abs _ _).trans (sum_le_sum fun i _ => cut_term _ _ _)

def conv (k : ℕ) (x y : ℕ → ℝ) : ℝ :=
  val fun i => if i < n - k then ∑ l ∈ range (i + 1), x l * y (i - l) else 0

lemma conv_err (k : ℕ) (x y : ℕ → ℝ) :
    |conv k x y - val x * val y| ≤ total x * total y * E ^ (n - k) := by
  have h := sum_range_diag_flip n fun i j => (if i + j < n - k then x i * y j else 0) * E ^ (i + j)
  --> h : ∑ m ∈ range n, ∑ k_1 ∈ range (m + 1), (if k_1 + (m - k_1) < n - k then x k_1 * y (m - k_1) else 0) * E ^ (k_1 + (m - k_1)) = ∑ m ∈ range n, ∑ k_1 ∈ range (n - m), (if m + k_1 < n - k then x m * y k_1 else 0) * E ^ (m + k_1)
  have e : conv k x y =
      ∑ i ∈ range n, ∑ j ∈ range n, (if i + j < n - k then x i * y j else 0) * E ^ (i + j) := by
    rw [conv, val]
    --> ⊢ ∑ i ∈ range n, (if i < n - k then ∑ l ∈ range (i + 1), x l * y (i - l) else 0) * E ^ i = …
    refine Eq.trans (sum_congr rfl fun i _ => ?_) (h.trans (sum_congr rfl fun i _ => ?_))
    --> i : ℕ;  x✝ : i ∈ range n
    --> ⊢ … = ∑ k_1 ∈ range (i + 1), (if k_1 + (i - k_1) < n - k then x k_1 * y (i - k_1) else 0) * E ^ (k_1 + (i - k_1))
    · symm
      --> ⊢ … = (if i < n - k then ∑ l ∈ range (i + 1), x l * y (i - l) else 0) * E ^ i
      rw [sum_congr rfl fun l hl => by rw [Nat.add_sub_cancel' (mem_range_succ_iff.1 hl)]]
      --> ⊢ ∑ l ∈ range (i + 1), (if i < n - k then x l * y (i - l) else 0) * E ^ i = …
      by_cases c : i < n - k <;> simp [c, sum_mul]
    --> i : ℕ;  x✝ : i ∈ range n
    --> ⊢ ∑ k_1 ∈ range (n - i), (if i + k_1 < n - k then x i * y k_1 else 0) * E ^ (i + k_1) = …
    · refine sum_subset (range_mono (by omega)) fun j _ hj => ?_
      --> j : ℕ;  x✝ : j ∈ range n;  hj : j ∉ range (n - i)
      --> ⊢ (if i + j < n - k then x i * y j else 0) * E ^ (i + j) = 0
      rw [mem_range] at hj
      --> hj : ¬j < n - i
      rw [if_neg (by omega), zero_mul]
  rw [e, val, val, total, total, sum_mul_sum, sum_mul_sum]
  --> ⊢ |∑ i ∈ range n, ∑ j ∈ range n, (if i + j < n - k then x i * y j else 0) * E ^ (i + j) - ∑ i ∈ range n, ∑ j ∈ range n, x i * E ^ i * (y j * E ^ j)| ≤ (∑ i ∈ range n, ∑ j ∈ range n, |x i| * |y j|) * E ^ (n - k)
  simp only [← sum_sub_distrib, sum_mul]
  --> ⊢ |∑ x_1 ∈ range n, ∑ x_2 ∈ range n, ((if x_1 + x_2 < n - k then x x_1 * y x_2 else 0) * E ^ (x_1 + x_2) - x x_1 * E ^ x_1 * (y x_2 * E ^ x_2))| ≤ ∑ x_1 ∈ range n, ∑ i ∈ range n, |x x_1| * |y i| * E ^ (n - k)
  refine (abs_sum_le_sum_abs _ _).trans (sum_le_sum fun i _ =>
    (abs_sum_le_sum_abs _ _).trans (sum_le_sum fun j _ => ?_))
  --> i : ℕ;  x✝¹ : i ∈ range n;  j : ℕ;  x✝ : j ∈ range n
  --> ⊢ |(if i + j < n - k then x i * y j else 0) * E ^ (i + j) - x i * E ^ i * (y j * E ^ j)| ≤ |x i| * |y j| * E ^ (n - k)
  rw [← abs_mul, mul_mul_mul_comm, ← pow_add]
  --> ⊢ |(if i + j < n - k then x i * y j else 0) * E ^ (i + j) - x i * y j * E ^ (i + j)| ≤ |x i * y j| * E ^ (n - k)
  exact cut_term _ _ _

lemma sum_flat (a b : ℕ) (f : ℕ → ℕ → ℝ) :
    ∑ l ∈ range (a * b), f (l / b) (l % b) = ∑ i ∈ range a, ∑ j ∈ range b, f i j := by
  induction a with
  | zero => simp
  | succ a ih =>
    rw [Nat.succ_mul, sum_range_add, ih, sum_range_succ]
    refine congrArg _ (sum_congr rfl fun j hj => ?_)
    rw [mem_range] at hj
    rw [mul_comm, Nat.mul_add_div (by omega), Nat.mul_add_mod, Nat.div_eq_of_lt hj,
      Nat.mod_eq_of_lt hj, add_zero]

lemma flat_eq (X Y : ℕ → ℕ → ℕ → ℝ) (d i : ℕ) : flat X Y d i =
    ∑ g ∈ range 2, ∑ e ∈ range (d + 1), ∑ l ∈ range (i + 1), X g e l * Y g (d - e) (i - l) := by
  rw [flat,
    sum_flat _ 2 fun l g => X g (l / (i + 1)) (l % (i + 1)) * Y g (d - l / (i + 1)) (i - l % (i + 1)),
    sum_comm]
  --> ⊢ ∑ y ∈ range 2, ∑ x ∈ range ((d + 1) * (i + 1)), X y (x / (i + 1)) (x % (i + 1)) * Y y (d - x / (i + 1)) (i - x % (i + 1)) = …
  exact sum_congr rfl fun g _ => sum_flat _ _ fun e l => X g e l * Y g (d - e) (i - l)

def Toom : Prop := ∀ r < 2 * group, ∀ s < 2 * group - 1,
  ∑ p ∈ range points, inverse r p * power p s = if s = r then common else 0

lemma Toom.one (h : Toom) (x y : ℕ → ℝ) {r : ℕ} (hr : r < 2 * group) {l b : ℕ} (hl : l ≤ b) :
    ∑ p ∈ range points, inverse r p * (values p x l * values p y (b - l)) =
      (∑ a ∈ range group, if a ≤ r ∧ r < a + group then
        x (l * group + a) * y (b * group + r - (l * group + a)) else 0) * common := by
  obtain ⟨c, rfl⟩ := Nat.exists_eq_add_of_le hl
  --> c : ℕ;  hl : l ≤ l + c
  --> ⊢ ∑ p ∈ range points, inverse r p * (values p x l * values p y (l + c - l)) = (∑ a ∈ range group, if a ≤ r ∧ r < a + group then x (l * group + a) * y ((l + c) * group + r - (l * group + a)) else 0) * common
  simp only [values, sum_mul_sum]
  --> ⊢ ∑ x_1 ∈ range points, inverse r x_1 * ∑ i ∈ range group, ∑ j ∈ range group, x (l * group + i) * power x_1 i * (y ((l + c - l) * group + j) * power x_1 j) = …
  simp only [mul_sum, sum_mul, Nat.add_sub_cancel_left]
  --> ⊢ ∑ x_1 ∈ range points, ∑ x_2 ∈ range group, ∑ i ∈ range group, inverse r x_1 * (x (l * group + x_2) * power x_1 x_2 * (y (c * group + i) * power x_1 i)) = ∑ i ∈ range group, (if i ≤ r ∧ r < i + group then x (l * group + i) * y ((l + c) * group + r - (l * group + i)) else 0) * common
  rw [sum_comm]
  --> ⊢ ∑ y_1 ∈ range group, ∑ x_1 ∈ range points, ∑ i ∈ range group, inverse r x_1 * (x (l * group + y_1) * power x_1 y_1 * (y (c * group + i) * power x_1 i)) = …
  refine sum_congr rfl fun a ha => ?_
  --> a : ℕ;  ha : a ∈ range group
  --> ⊢ ∑ x_1 ∈ range points, ∑ i ∈ range group, inverse r x_1 * (x (l * group + a) * power x_1 a * (y (c * group + i) * power x_1 i)) = (if a ≤ r ∧ r < a + group then x (l * group + a) * y ((l + c) * group + r - (l * group + a)) else 0) * common
  rw [mem_range] at ha
  --> ha : a < group
  have e (s) (hs : s ∈ range group) : ∑ p ∈ range points,
      inverse r p * (x (l * group + a) * power p a * (y (c * group + s) * power p s)) =
      x (l * group + a) * y (c * group + s) * if a + s = r then common else 0 := by
    rw [mem_range] at hs
    --> hs : s < group
    rw [← h r hr _ (by omega), mul_sum]
    --> ⊢ … = ∑ i ∈ range points, … * (inverse r i * power i (a + s))
    exact sum_congr rfl fun p _ => by simp only [power]; /-> p : ℕ;  x✝ : p ∈ range points  ⊢ inverse r p * (x (l * group + a) * (↑p - 15) ^ a * (y (c * group + s) * (↑p - 15) ^ s)) = … * (inverse r p * (↑p - 15) ^ (a + s)) -/ ring
  rw [sum_comm, sum_congr rfl e]
  --> ⊢ (∑ x_1 ∈ range group, x (l * group + a) * y (c * group + x_1) * if a + x_1 = r then common else 0) = …
  split_ifs with c
  --> hl : l ≤ l + c✝
  --> e : ∀ s ∈ range group, ∑ p ∈ range points, inverse r p * (x (l * group + a) * power p a * (y (c✝ * group + s) * power p s)) = x (l * group + a) * y (c✝ * group + s) * if a + s = r then common else 0
  --> c : a ≤ r ∧ r < a + group
  --> ⊢ (∑ x_1 ∈ range group, x (l * group + a) * y (c✝ * group + x_1) * if a + x_1 = r then common else 0) = x (l * group + a) * y ((l + c✝) * group + r - (l * group + a)) * common
  · rw [sum_eq_single_of_mem (r - a) (mem_range.2 (by omega))
      fun s _ _ => by rw [if_neg (by omega), mul_zero], if_pos (by omega), add_mul]
    --> ⊢ x (l * group + a) * y (c✝ * group + (r - a)) * common = x (l * group + a) * y (l * group + c✝ * group + r - (l * group + a)) * common
    congr 3
    --> ⊢ c✝ * group + (r - a) = l * group + c✝ * group + r - (l * group + a)
    omega
  --> hl : l ≤ l + c✝
  --> e : ∀ s ∈ range group, ∑ p ∈ range points, inverse r p * (x (l * group + a) * power p a * (y (c✝ * group + s) * power p s)) = x (l * group + a) * y (c✝ * group + s) * if a + s = r then common else 0
  --> c : ¬(a ≤ r ∧ r < a + group)
  --> ⊢ (∑ x_1 ∈ range group, x (l * group + a) * y (c✝ * group + x_1) * if a + x_1 = r then common else 0) = 0 * common
  · rw [zero_mul]
    --> ⊢ (∑ x_1 ∈ range group, x (l * group + a) * y (c✝ * group + x_1) * if a + x_1 = r then common else 0) = 0
    exact sum_eq_zero fun s hs => by rw [mem_range] at hs; /-> s : ℕ;  hs : s < group  ⊢ (x (l * group + a) * y (c✝ * group + s) * if a + s = r then common else 0) = 0 -/ rw [if_neg (by omega), mul_zero]

lemma Toom.all (h : Toom) (x y : ℕ → ℝ) (i : ℕ) :
    ∑ p ∈ range points, recover i p
      (∑ l ∈ range (i / group + 1), values p x l * values p y (i / group - l))
      (∑ l ∈ range (i / group - 1 + 1), values p x l * values p y (i / group - 1 - l)) =
      (∑ l ∈ range (i + 1), x l * y (i - l)) * common := by
  have hr : i % group < group := Nat.mod_lt _ (by decide)
  have hi := Nat.div_add_mod' i group
  --> hi : i / group * group + i % group = i
  unfold recover
  --> ⊢ ∑ p ∈ range points, (inverse (i % group) p * ∑ l ∈ range (i / group + 1), … + if i < group then 0 else inverse (i % group + group) p * ∑ l ∈ range (i / group - 1 + 1), …) = …
  generalize i % group = r, i / group = b at hr hi
  --> r b : ℕ;  hr : r < group;  hi : b * group + r = i
  --> ⊢ ∑ p ∈ range points, (inverse r p * ∑ l ∈ range (b + 1), values p x l * values p y (b - l) + if i < group then 0 else inverse (r + group) p * ∑ l ∈ range (b - 1 + 1), values p x l * values p y (b - 1 - l)) = …
  have e (r b : ℕ) (hr : r < 2 * group) (hi : b * group + r = i) : ∑ p ∈ range points,
      inverse r p * ∑ l ∈ range (b + 1), values p x l * values p y (b - l) =
      (∑ l ∈ range (b + 1), ∑ a ∈ range group, if a ≤ r ∧ r < a + group then
        x (l * group + a) * y (i - (l * group + a)) else 0) * common := by
    simp only [mul_sum]
    --> ⊢ ∑ x_1 ∈ range points, ∑ i ∈ range (b + 1), inverse r x_1 * (values x_1 x i * values x_1 y (b - i)) = …
    rw [sum_comm, sum_mul, ← hi]
    --> ⊢ ∑ y_1 ∈ range (b + 1), ∑ x_1 ∈ range points, inverse r x_1 * (values x_1 x y_1 * values x_1 y (b - y_1)) = ∑ i ∈ range (b + 1), (∑ a ∈ range group, if a ≤ r ∧ r < a + group then x (i * group + a) * y (b * group + r - (i * group + a)) else 0) * common
    exact sum_congr rfl fun l hl => h.one x y hr (mem_range_succ_iff.1 hl)
  have last : (range group).filter (fun a => a ≤ r ∧ r < a + group) = range (r + 1) := by
    ext a; simp only [mem_filter, mem_range]; /-> a : ℕ  ⊢ a < group ∧ a ≤ r ∧ r < a + group ↔ a < r + 1 -/ omega
  rw [sum_add_distrib, e r b (by omega) hi, sum_range_succ _ b, ← sum_filter, last,
    show i + 1 = b * group + (r + 1) by omega, sum_range_add _ (b * group)]
  rcases b with _ | b
  --> hi : 0 * group + r = i  ⊢ (long)
  · simp [show i < group by omega]
  --> hi : (b + 1) * group + r = i  ⊢ (long)
  rw [Nat.succ_mul] at hi
  --> hi : b * group + group + r = i  ⊢ (long)
  simp only [if_neg (show ¬i < group by omega), Nat.add_sub_cancel]
  have f := sum_flat (b + 1) group fun l a => x (l * group + a) * y (i - (l * group + a))
  --> f : ∑ l ∈ range ((b + 1) * group), x (l / group * group + l % group) * y (i - (l / group * group + l % group)) = ∑ i_1 ∈ range (b + 1), ∑ j ∈ range group, x (i_1 * group + j) * y (i - (i_1 * group + j))
  --> ⊢ (long)
  simp only [Nat.div_add_mod'] at f
  --> f : ∑ x_1 ∈ range ((b + 1) * group), x x_1 * y (i - x_1) = …  ⊢ (long)
  rw [e _ b (by omega) (by omega), ← add_mul, add_right_comm, f]
  simp only [← sum_add_distrib]
  congr! 4 with l _ a ha
  --> l : ℕ;  a✝ : l ∈ range (b + 1);  a : ℕ;  ha : a ∈ range group
  --> ⊢ ((if a ≤ r ∧ r < a + group then x (l * group + a) * y (i - (l * group + a)) else 0) + if a ≤ r + group ∧ r + group < a + group then x (l * group + a) * y (i - (l * group + a)) else 0) = x (l * group + a) * y (i - (l * group + a))
  rw [mem_range] at ha
  --> ha : a < group
  split_ifs <;> first | omega | simp

lemma Toom.eq (h : Toom) : toom = dot := by
  funext k X Y d
  --> k : ℕ;  X Y : ℕ → ℕ → ℕ → ℝ;  d : ℕ  ⊢ toom k X Y d = dot k X Y d
  refine congrArg carried (funext fun i => ite_congr rfl (fun hi => ?_) fun _ => rfl)
  --> i : ℕ;  hi : i < n - k
  --> ⊢ (∑ p ∈ range points, recover i p (products k X Y p d (i / group)) (products k X Y p d (i / group - 1))) / common = flat X Y d i
  have h1 : i / group * group < n - k := (Nat.div_mul_le_self _ _).trans_lt hi
  have h2 : (i / group - 1) * group < n - k := (Nat.mul_le_mul_right _ (Nat.sub_le _ _)).trans_lt h1
  have s (p N : ℕ) (f g : ℕ → ℝ) : recover i p (∑ a ∈ range N, f a) (∑ a ∈ range N, g a) =
      ∑ a ∈ range N, recover i p (f a) (g a) := by
    by_cases c : i < group <;> simp [recover, c, mul_sum, sum_add_distrib]
  rw [div_eq_iff (by norm_num [common])]
  --> ⊢ ∑ p ∈ range points, … = flat X Y d i * common
  simp only [products, if_pos h1, if_pos h2, flat_eq, s _ 2, s _ (d + 1)]
  --> ⊢ ∑ x ∈ range points, ∑ x_1 ∈ range 2, ∑ a ∈ range (d + 1), recover i x (∑ l ∈ range (i / group + 1), values x (X x_1 a) l * values x (Y x_1 (d - a)) (i / group - l)) (∑ l ∈ range (i / group - 1 + 1), values x (X x_1 a) l * values x (Y x_1 (d - a)) (i / group - 1 - l)) = (∑ g ∈ range 2, ∑ e ∈ range (d + 1), ∑ l ∈ range (i + 1), X g e l * Y g (d - e) (i - l)) * common
  rw [sum_comm, sum_mul]
  --> ⊢ ∑ y ∈ range 2, ∑ x ∈ range points, ∑ a ∈ range (d + 1), recover i x (∑ l ∈ range (i / group + 1), values x (X y a) l * values x (Y y (d - a)) (i / group - l)) (∑ l ∈ range (i / group - 1 + 1), values x (X y a) l * values x (Y y (d - a)) (i / group - 1 - l)) = ∑ i_1 ∈ range 2, (∑ e ∈ range (d + 1), ∑ l ∈ range (i + 1), X i_1 e l * Y i_1 (d - e) (i - l)) * common
  refine sum_congr rfl fun g _ => ?_
  --> g : ℕ;  x✝ : g ∈ range 2
  --> ⊢ ∑ x ∈ range points, ∑ a ∈ range (d + 1), recover i x (∑ l ∈ range (i / group + 1), values x (X g a) l * values x (Y g (d - a)) (i / group - l)) (∑ l ∈ range (i / group - 1 + 1), values x (X g a) l * values x (Y g (d - a)) (i / group - 1 - l)) = (∑ e ∈ range (d + 1), ∑ l ∈ range (i + 1), X g e l * Y g (d - e) (i - l)) * common
  rw [sum_comm, sum_mul]
  --> ⊢ ∑ y ∈ range (d + 1), ∑ x ∈ range points, recover i x (∑ l ∈ range (i / group + 1), values x (X g y) l * values x (Y g (d - y)) (i / group - l)) (∑ l ∈ range (i / group - 1 + 1), values x (X g y) l * values x (Y g (d - y)) (i / group - 1 - l)) = ∑ i_1 ∈ range (d + 1), (∑ l ∈ range (i + 1), X g i_1 l * Y g (d - i_1) (i - l)) * common
  exact sum_congr rfl fun e _ => h.all _ _ i

lemma val_sum (k N : ℕ) (f : ℕ → ℕ → ℝ) :
    val (fun i => if i < k then ∑ g ∈ range N, f g i else 0) =
      ∑ g ∈ range N, val fun i => if i < k then f g i else 0 := by
  simp only [val]
  --> ⊢ ∑ x ∈ range n, (if x < k then ∑ g ∈ range N, f g x else 0) * E ^ x = ∑ g ∈ range N, ∑ x ∈ range n, (if x < k then f g x else 0) * E ^ x
  rw [sum_comm]
  --> ⊢ … = ∑ y ∈ range n, ∑ x ∈ range N, (if y < k then f x y else 0) * E ^ y
  exact sum_congr rfl fun i _ => by split_ifs <;> simp [sum_mul]

lemma val_dot (k : ℕ) (X Y : ℕ → ℕ → ℕ → ℝ) (d : ℕ) :
    val (dot k X Y d) = ∑ g ∈ range 2, ∑ e ∈ range (d + 1), conv k (X g e) (Y g (d - e)) := by
  simp only [dot, val_carried, conv, ← val_sum, flat_eq]

lemma val_le (x : ℕ → ℝ) : |val x| ≤ ∑ i ∈ range n, |x i| * E ^ i :=
  (abs_sum_le_sum_abs _ _).trans (by simp [abs_of_pos E_pos])

variable {t : ℝ}

lemma abs_line (ht : |t| ≤ 1) (a b : ℝ) : |a + t * b| ≤ |a| + |b| := by
  grw [abs_add_le, abs_mul, ht, one_mul]

lemma nrm0 (ht : |t| ≤ 1) (x : ℕ → ℕ → ℝ) : |val (x 0) + t * val (x 1)| ≤ nrm x 0 := by
  grw [abs_line ht, val_le, val_le]
  --> ⊢ ∑ i ∈ range n, |x 0 i| * E ^ i + ∑ i ∈ range n, |x 1 i| * E ^ i ≤ nrm x 0
  simp [nrm, part, Numerics.unit, add_mul, sum_add_distrib]

lemma nrm1 (x : ℕ → ℕ → ℝ) : |val (x 1)| ≤ nrm x 1 := by
  simpa [nrm, part, Numerics.unit] using val_le (x 1)

lemma nrm2 (x : ℕ → ℕ → ℝ) : nrm x 2 = total (x 0) + total (x 1) := by
  simp [nrm, part, total, sum_add_distrib]

lemma abs_mul_le {a b A B : ℝ} (ha : |a| ≤ A) (hb : |b| ≤ B) : |a * b| ≤ A * B := by
  rw [abs_mul]; exact mul_le_mul ha hb (abs_nonneg _) ((abs_nonneg _).trans ha)

lemma near_dot (ht : |t| ≤ 1) (k : ℕ) {X Y : ℕ → ℕ → ℕ → ℝ} {ex ey u v : ℕ → ℝ} {r : ℝ}
    (hx : ∀ g < 2, Near t (X g) (ex g) (u g)) (hy : ∀ g < 2, Near t (Y g) (ey g) (v g))
    (hr : r = u 0 * v 0 + u 1 * v 1) :
    Near t (dot k X Y) (∑ g ∈ range 2, productError (nrm (X g) 0) (nrm (X g) 1) (nrm (X g) 2) (ex g)
      (nrm (Y g) 0) (nrm (Y g) 1) (nrm (Y g) 2) (ey g) k) r := by
  rw [show r = ∑ g ∈ range 2, u g * v g by simp [sum_range_succ, hr], Near, val_dot, val_dot,
    mul_sum, ← sum_add_distrib, ← sum_sub_distrib]
  --> ⊢ |∑ x ∈ range 2, (∑ e ∈ range (0 + 1), conv k (X x e) (Y x (0 - e)) + t * ∑ e ∈ range (1 + 1), conv k (X x e) (Y x (1 - e)) - u x * v x)| ≤ ∑ g ∈ range 2, …
  refine (abs_sum_le_sum_abs _ _).trans (sum_le_sum fun g hg => ?_)
  --> g : ℕ;  hg : g ∈ range 2
  --> ⊢ |∑ e ∈ range (0 + 1), conv k (X g e) (Y g (0 - e)) + t * ∑ e ∈ range (1 + 1), conv k (X g e) (Y g (1 - e)) - u g * v g| ≤ …
  have hx := hx g (mem_range.1 hg)
  --> hx : Near t (X g) (ex g) (u g)
  have hy := hy g (mem_range.1 hg)
  --> hy : Near t (Y g) (ey g) (v g)
  obtain ⟨a1, b1⟩ := abs_le.1 (abs_mul_le (nrm0 ht (X g)) hy)
  --> a1 : -(nrm (X g) 0 * ey g) ≤ (val (X g 0) + t * val (X g 1)) * (val (Y g 0) + t * val (Y g 1) - v g)
  --> b1 : (val (X g 0) + t * val (X g 1)) * (val (Y g 0) + t * val (Y g 1) - v g) ≤ nrm (X g) 0 * ey g
  obtain ⟨a2, b2⟩ := abs_le.1 (abs_mul_le hx (nrm0 ht (Y g)))
  --> a2 : -(ex g * nrm (Y g) 0) ≤ (val (X g 0) + t * val (X g 1) - u g) * (val (Y g 0) + t * val (Y g 1))
  --> b2 : (val (X g 0) + t * val (X g 1) - u g) * (val (Y g 0) + t * val (Y g 1)) ≤ ex g * nrm (Y g) 0
  obtain ⟨a3, b3⟩ := abs_le.1 (abs_mul_le hx hy)
  --> a3 : -(ex g * ey g) ≤ (val (X g 0) + t * val (X g 1) - u g) * (val (Y g 0) + t * val (Y g 1) - v g)
  --> b3 : (val (X g 0) + t * val (X g 1) - u g) * (val (Y g 0) + t * val (Y g 1) - v g) ≤ ex g * ey g
  obtain ⟨a4, b4⟩ := abs_le.1 (abs_mul_le (abs_mul_le ht ht) (abs_mul_le (nrm1 (X g)) (nrm1 (Y g))))
  --> a4 : -(1 * 1 * (nrm (X g) 1 * nrm (Y g) 1)) ≤ t * t * (val (X g 1) * val (Y g 1))
  --> b4 : t * t * (val (X g 1) * val (Y g 1)) ≤ 1 * 1 * (nrm (X g) 1 * nrm (Y g) 1)
  obtain ⟨a5, b5⟩ := abs_le.1 (conv_err k (X g 0) (Y g 0))
  --> a5 : -(total (X g 0) * total (Y g 0) * E ^ (n - k)) ≤ conv k (X g 0) (Y g 0) - val (X g 0) * val (Y g 0)
  --> b5 : conv k (X g 0) (Y g 0) - val (X g 0) * val (Y g 0) ≤ total (X g 0) * total (Y g 0) * E ^ (n - k)
  obtain ⟨a6, b6⟩ := abs_le.1 (abs_mul_le ht (conv_err k (X g 0) (Y g 1)))
  --> a6 : -(1 * (total (X g 0) * total (Y g 1) * E ^ (n - k))) ≤ t * (conv k (X g 0) (Y g 1) - val (X g 0) * val (Y g 1))
  --> b6 : t * (conv k (X g 0) (Y g 1) - val (X g 0) * val (Y g 1)) ≤ 1 * (total (X g 0) * total (Y g 1) * E ^ (n - k))
  obtain ⟨a7, b7⟩ := abs_le.1 (abs_mul_le ht (conv_err k (X g 1) (Y g 0)))
  --> a7 : -(1 * (total (X g 1) * total (Y g 0) * E ^ (n - k))) ≤ t * (conv k (X g 1) (Y g 0) - val (X g 1) * val (Y g 0))
  --> b7 : t * (conv k (X g 1) (Y g 0) - val (X g 1) * val (Y g 0)) ≤ 1 * (total (X g 1) * total (Y g 0) * E ^ (n - k))
  have a8 := (abs_nonneg _).trans (conv_err k (X g 1) (Y g 1))
  --> a8 : 0 ≤ total (X g 1) * total (Y g 1) * E ^ (n - k)
  simp only [sum_range_succ, range_zero, sum_empty, productError, nrm2, Numerics.unit, Nat.sub_self,
    Nat.sub_zero]
  --> ⊢ |0 + conv k (X g 0) (Y g 0) + t * (0 + conv k (X g 0) (Y g 1) + conv k (X g 1) (Y g 0)) - u g * v g| ≤ nrm (X g) 0 * ey g + ex g * nrm (Y g) 0 + ex g * ey g + nrm (X g) 1 * nrm (Y g) 1 + (total (X g 0) + total (X g 1)) * (total (Y g 0) + total (Y g 1)) * E ^ (n - k)
  rw [abs_le]
  --> ⊢ -(… + …) ≤ 0 + conv k (X g 0) (Y g 0) + t * (0 + conv k (X g 0) (Y g 1) + conv k (X g 1) (Y g 0)) - u g * v g ∧ 0 + conv k (X g 0) (Y g 0) + t * (0 + conv k (X g 0) (Y g 1) + conv k (X g 1) (Y g 0)) - u g * v g ≤ nrm (X g) 0 * ey g + ex g * nrm (Y g) 0 + ex g * ey g + nrm (X g) 1 * nrm (Y g) 1 + (total (X g 0) + total (X g 1)) * (total (Y g 0) + total (Y g 1)) * E ^ (n - k)
  constructor <;> linarith

lemma near_lin (ht : |t| ≤ 1) (k : ℕ) (a : ℕ → ℝ) {X : ℕ → ℕ → ℕ → ℝ} {e v : ℕ → ℝ} {r : ℝ}
    (hx : ∀ l < m + 1, Near t (X l) (e l) (v l)) (hr : r = ∑ l ∈ range (m + 1), a l * v l) :
    Near t (lin k a X) (∑ l ∈ range (m + 1), |a l| * (e l + nrm (X l) 2 * Numerics.unit (n - k))) r := by
  have s (l d : ℕ) : val (fun i => if i < n - k then a l * X l d i else 0) =
      a l * val fun i => if i < n - k then X l d i else 0 := by simp [val, mul_sum, mul_assoc]
  simp only [Near, lin, val_carried, val_sum, s, hr]
  --> ⊢ |((∑ x ∈ range (m + 1), a x * val fun i => if i < n - k then X x 0 i else 0) + t * ∑ x ∈ range (m + 1), a x * val fun i => if i < n - k then X x 1 i else 0) - ∑ l ∈ range (m + 1), a l * v l| ≤ ∑ l ∈ range (m + 1), …
  rw [mul_sum, ← sum_add_distrib, ← sum_sub_distrib]
  --> ⊢ |∑ x ∈ range (m + 1), ((a x * …) + t * (a x * …) - a x * v x)| ≤ …
  refine (abs_sum_le_sum_abs _ _).trans (sum_le_sum fun l hl => ?_)
  --> l : ℕ;  hl : l ∈ range (m + 1)
  --> ⊢ |(a l * val fun i => if i < n - k then X l 0 i else 0) + t * (a l * val fun i => if i < n - k then X l 1 i else 0) - a l * v l| ≤ …
  rw [mul_left_comm, ← mul_add, ← mul_sub]
  --> ⊢ |a l * (((val …) + t * …) - v l)| ≤ …
  refine abs_mul_le le_rfl ?_
  --> ⊢ |… - v l| ≤ e l + nrm (X l) 2 * unit (n - k)
  obtain ⟨a1, b1⟩ := abs_le.1 (hx l (mem_range.1 hl))
  --> a1 : -e l ≤ val (X l 0) + t * val (X l 1) - v l;  b1 : val (X l 0) + t * val (X l 1) - v l ≤ e l
  obtain ⟨a2, b2⟩ := abs_le.1 (val_cut (X l 0) (n - k))
  --> a2 : -(total (X l 0) * E ^ (n - k)) ≤ (val fun i => if i < n - k then X l 0 i else 0) - val (X l 0)
  --> b2 : (val fun i => if i < n - k then X l 0 i else 0) - val (X l 0) ≤ total (X l 0) * E ^ (n - k)
  obtain ⟨a3, b3⟩ := abs_le.1 (abs_mul_le ht (val_cut (X l 1) (n - k)))
  --> a3 : -(1 * (total (X l 1) * E ^ (n - k))) ≤ t * ((val fun i => if i < n - k then X l 1 i else 0) - val (X l 1))
  --> b3 : t * ((val fun i => if i < n - k then X l 1 i else 0) - val (X l 1)) ≤ 1 * (total (X l 1) * E ^ (n - k))
  rw [abs_le, nrm2, Numerics.unit]
  --> ⊢ -(e l + (total (X l 0) + total (X l 1)) * E ^ (n - k)) ≤ … ∧ ((val fun i => if i < n - k then X l 0 i else 0) + t * val fun i => if i < n - k then X l 1 i else 0) - v l ≤ e l + (total (X l 0) + total (X l 1)) * E ^ (n - k)
  constructor <;> linarith

lemma near_short (h : half < n) (x y : ℝ) : Near t (short x y) 0 (x + t * (y * E ^ half)) := by
  simp [Near, val, short, h, show 0 < n by omega]

lemma Near.neg {x : ℕ → ℕ → ℝ} {e v : ℝ} (h : Near t x e v) : Near t (fun d i => -x d i) e (-v) := by
  rw [Near, ← abs_neg]
  --> ⊢ |(-(((val fun i => -x 0 i) + t * val fun i => -x 1 i) - -v))| ≤ e
  refine le_trans (le_of_eq (congrArg _ ?_)) h
  --> ⊢ -(((val fun i => -x 0 i) + t * val fun i => -x 1 i) - -v) = val (x 0) + t * val (x 1) - v
  simp only [val, neg_mul, sum_neg_distrib]
  --> ⊢ -(-∑ x_1 ∈ range n, x 0 x_1 * E ^ x_1 + t * -∑ x_1 ∈ range n, x 1 x_1 * E ^ x_1 - -v) = ∑ i ∈ range n, x 0 i * E ^ i + t * ∑ i ∈ range n, x 1 i * E ^ i - v
  ring

lemma Near.abs_le {x : ℕ → ℕ → ℝ} {e v : ℝ} (h : Near t x e v) (ht : |t| ≤ 1) : |v| ≤ nrm x 0 + e := by
  rw [Near, abs_sub_comm] at h
  --> h : |v - (val (x 0) + t * val (x 1))| ≤ e
  linarith [nrm0 ht x, abs_sub_abs_le_abs_sub v (val (x 0) + t * val (x 1))]

end Gas
end

/-! ## 6. Each table of `numerics.py` is one step from the table before -/
noncomputable section
namespace Gas
open Numerics

open Lean Meta Elab Tactic in
/-- `rfl`, which leaves the unfolding to the kernel. -/
elab "kernel_rfl" : tactic => liftMetaFinishingTactic fun goal => do
  let some (_, _, right) := (← instantiateMVars (← goal.getType)).eq? | throwError "not an equation"
  goal.assign (← mkEqRefl right)

def Run {α : Type} (X : ℕ → α) (F : ℕ → α → α) (k : ℕ) (x : α) : Prop :=
  (Toom → ∀ j < k, X (j + 1) = F j (X j)) ∧ X k = x

lemma Run.zero {α : Type} {X : ℕ → α} {F : ℕ → α → α} {x : α} (h : X 0 = x) : Run X F 0 x :=
  ⟨by simp, h⟩

lemma Run.fast {α : Type} {X : ℕ → α} {F G : ℕ → α → α} {k l : ℕ} {x y : α} (h : Run X F k x)
    (e : Toom → G = F) (hl : k + 1 = l) (h1 : X l = y) (h2 : y = G k x) : Run X F l y := by
  subst hl
  --> h1 : X (k + 1) = y  ⊢ Run X F (k + 1) y
  exact ⟨fun t => Nat.forall_lt_succ_right.2 ⟨h.1 t, by rw [h1, h2, h.2, e t]⟩, h1⟩

lemma Run.step {α : Type} {X : ℕ → α} {F : ℕ → α → α} {k l : ℕ} {x y : α} (h : Run X F k x)
    (hl : k + 1 = l) (h1 : X l = y) (h2 : y = F k x) : Run X F l y :=
  h.fast (fun _ => rfl) hl h1 h2

def babyStep (j : ℕ) (x : ℕ → ℕ → ℕ → ℕ → ℝ) (r c : ℕ) := dot 0 (x r) (single j c)
def giantStep (j : ℕ) (x : ℕ → ℕ → ℕ → ℝ) (c : ℕ) := dot (drop j) x (block j c)
def babyFast (j : ℕ) (x : ℕ → ℕ → ℕ → ℕ → ℝ) (r c : ℕ) := toom 0 (x r) (single j c)
def giantFast (j : ℕ) (x : ℕ → ℕ → ℕ → ℝ) (c : ℕ) := toom (drop j) x (block j c)

lemma babyFast_eq (h : Toom) : babyFast = babyStep := by unfold babyFast babyStep; /-> ⊢ (fun j x r c => toom 0 (x r) (single j c)) = fun j x r c => dot 0 (x r) (single j c) -/ rw [h.eq]
lemma giantFast_eq (h : Toom) : giantFast = giantStep := by unfold giantFast giantStep; /-> ⊢ (fun j x c => toom (drop j) x (block j c)) = fun j x c => dot (drop j) x (block j c) -/ rw [h.eq]
lemma green_eq (r c : ℕ) : green r c = toom 0 (Numerics.first r c) (second r c) := by kernel_rfl

lemma baby0 : Run baby babyStep 0 u0 := .zero (by kernel_rfl)
lemma baby1 : Run baby babyStep 1 u1 := baby0.fast babyFast_eq rfl (by kernel_rfl) (by kernel_rfl)

-- Left out here: 177 repetitive declarations (baby2, baby3, baby4, …, baby178).
lemma baby_run : Run baby babyStep babies u178 := baby178
lemma giant0 : Run giant giantStep 0 x0 := .zero (by kernel_rfl)

-- Left out here: 201 repetitive declarations (giant1, giant2, giant3, …, giant201).
lemma giant202 : Run giant giantStep 202 x202 := giant201.step rfl (by kernel_rfl) (by kernel_rfl)

-- Left out here: 274 repetitive declarations (giant203, giant204, giant205, …, giant476).
lemma giant_run : Run giant giantStep giants x476 := giant476

end Gas
end

/-! ## 7. What the tables mean -/
noncomputable section
namespace Gas
open Numerics
attribute [local irreducible] n m half babies giants near places width tauBits

/-- The point `(α, β)` has the parameter `t` on the line that the tables follow. -/
structure OnLine (t α β : ℝ) : Prop where
  hT : Toom
  ht : |t| ≤ 1
  hn : half < n
  hm : 0 < m
  hb : m + (m + 2) / 2 ≤ babies
  hα : α = alpha + t * E ^ half * (top * alpha - bottom * beta)
  hβ : β = beta + t * E ^ half * (top * beta)

namespace OnLine
variable {t α β : ℝ} (h : OnLine t α β)
include h

lemma near_diag (k : ℕ) : Near t (diag k) (diagError k) (share k * (α + β * (k : ℝ) ^ 2)) :=
  near_dot h.ht 0 (X := given) (Y := factor k) (ex := fun _ => 0)
    (u := fun g => if g = 0 then alpha else beta)
    (fun g _ => by by_cases e : g = 0 <;> simp [Near, val, given, e, alpha, beta])
    (fun g _ => near_short h.hn _ _) (by simp [h.hα, h.hβ]; /-> ⊢ share k * (alpha + t * E ^ half * (top * alpha - bottom * beta) + (beta + t * E ^ half * (top * beta)) * ↑k ^ 2) = alpha * (share k + t * (share k * top * E ^ half)) + beta * (share k * ↑k ^ 2 + t * (share k * (top * ↑k ^ 2 - bottom) * E ^ half)) -/ ring)

lemma near_const (x : ℝ) : Near t (short x 0) 0 x := by simpa using near_short (t := t) h.hn x 0

lemma near_u0 {r c : ℕ} (hr : r < 2) (hc : c < 2) :
    Near t (u0 r c) (if r < c then diagError 0 else 0) (U α β r c) := by
  unfold u0
  --> ⊢ Near t (fun d i => if r < c then diag 0 d i else short (1 + ↑c - ↑r) 0 d i) (if r < c then diagError 0 else 0) (U α β r c)
  have := h.near_diag 0
  --> this : Near t (diag 0) (diagError 0) (share 0 * (α + β * ↑0 ^ 2))
  simp [share, ← div_eq_inv_mul] at this
  --> this : Near t (diag 0) (diagError 0) (α / 2)
  interval_cases r <;> interval_cases c <;> simp [U, h.near_const, this]

lemma near_baby {r : ℕ} (hr : r < 2) (j : ℕ) (hj : j ≤ babies) :
    ∀ c < 2, Near t (baby j r c) (babyError j r c) (U α β r (j + c)) := by
  induction j with
  | zero =>
    --> hj : 0 ≤ babies  ⊢ ∀ c < 2, Near t (baby 0 r c) (babyError 0 r c) (U α β r (0 + c))
    intro c hc
    --> c : ℕ;  hc : c < 2
    rw [baby0.2, babyError, if_pos rfl, zero_add]
    --> ⊢ Near t (u0 r c) (if r < c then diagError 0 else 0) (U α β r c)
    exact h.near_u0 hr hc
  | succ j ih =>
    --> ih : j ≤ babies → ∀ c < 2, Near t (baby j r c) (babyError j r c) (U α β r (j + c))
    --> hj : j + 1 ≤ babies
    --> ⊢ ∀ c < 2, Near t (baby (j + 1) r c) (babyError (j + 1) r c) (U α β r (j + 1 + c))
    intro c hc
    --> c : ℕ;  hc : c < 2
    rw [baby_run.1 h.hT j hj, babyError, if_neg (by omega), Nat.add_sub_cancel]
    --> ⊢ Near t (babyStep j (baby j) r c) (∑ g ∈ Finset.range 2, productError (babyNorm j r g 0) (babyNorm j r g 1) (babyNorm j r g 2) (babyError j r g) (singleNorm j c g 0) (singleNorm j c g 1) (singleNorm j c g 2) (if c + g = 2 then diagError (j + 1) else 0) 0) (U α β r (j + 1 + c))
    refine near_dot h.ht 0 (Y := single j c)
      (v := fun g => if c + g = 2 then α + β * ((j : ℝ) + 1) ^ 2 else g - c) (ih (by omega))
      (fun g _ => ?_) ?_
    --> g : ℕ;  x✝ : g < 2  ⊢ Near t (single j c g) … (if c + g = 2 then α + β * (↑j + 1) ^ 2 else ↑g - ↑c)
    · unfold single
      --> ⊢ Near t (fun d i => if c + g = 2 then diag (j + 1) d i else short (↑g - ↑c) 0 d i) … …
      split_ifs
      --> h✝ : c + g = 2  ⊢ Near t (fun d i => diag (j + 1) d i) (diagError (j + 1)) (α + β * (↑j + 1) ^ 2)
      · simpa [share] using h.near_diag (j + 1)
      --> h✝ : ¬c + g = 2  ⊢ Near t (fun d i => short (↑g - ↑c) 0 d i) 0 (↑g - ↑c)
      · exact h.near_const _
    --> ⊢ U α β r (j + 1 + c) = (U α β r (j + 0) * if c + 0 = 2 then α + β * (↑j + 1) ^ 2 else ↑0 - ↑c) + U α β r (j + 1) * if c + 1 = 2 then α + β * (↑j + 1) ^ 2 else ↑1 - ↑c
    · interval_cases c <;> simp [U]
      --> hc : 1 < 2
      --> ⊢ (α + β * (↑j + 1) ^ 2) * U α β r (j + 1) - U α β r j = -U α β r j + U α β r (j + 1) * (α + β * (↑j + 1) ^ 2)
      ring

lemma near_green {r : ℕ} (hr : r < 3) (c : ℕ) (hc : c < m + 1) :
    Near t (green r c) (greenError r c)
      (Gr α β (c - (span r / 2 : ℕ)) (c - (span r / 2 : ℕ) + span r)) := by
  have hb := h.hb
  --> hb : m + (m + 2) / 2 ≤ babies
  have hs : span r ≤ m + 1 := by unfold span; /-> ⊢ m + r - 1 ≤ m + 1 -/ omega
  rw [green_eq, h.hT.eq]
  --> ⊢ Near t (dot 0 (first r c) (second r c)) (greenError r c) …
  refine near_dot h.ht 0 (X := Numerics.first r c) (Y := second r c)
    (u := fun g => if g = 0 ∨ c < span r / 2 then U α β g (start r c) else -U α β g (start r c))
    (fun g hg => ?_)
    (fun g hg => h.near_baby (r := 1 - g) (by omega) (Numerics.finish r c)
      (by unfold Numerics.finish; omega) 0 two_pos) ?_
  --> g : ℕ;  hg : g < 2
  --> ⊢ Near t (first r c g) (babyError (start r c) g 0) (if g = 0 ∨ c < span r / 2 then U α β g (start r c) else -U α β g (start r c))
  · have := h.near_baby hg (start r c) (by unfold start; omega) 0 two_pos
    --> this : Near t (baby (start r c) g 0) (babyError (start r c) g 0) (U α β g (start r c + 0))
    unfold Numerics.first
    --> ⊢ Near t (fun d i => if g = 0 ∨ c < span r / 2 then baby (start r c) g 0 d i else -baby (start r c) g 0 d i) (babyError (start r c) g 0) …
    split_ifs
    --> h✝ : g = 0 ∨ c < span r / 2
    --> ⊢ Near t (fun d i => baby (start r c) g 0 d i) (babyError (start r c) g 0) (U α β g (start r c))
    exacts [this, this.neg]
  --> ⊢ Gr α β (↑c - ↑(span r / 2)) (↑c - ↑(span r / 2) + ↑(span r)) = (if 0 = 0 ∨ c < span r / 2 then U α β 0 (start r c) else -U α β 0 (start r c)) * U α β (1 - 0) (finish r c + 0) + (if 1 = 0 ∨ c < span r / 2 then U α β 1 (start r c) else -U α β 1 (start r c)) * U α β (1 - 1) (finish r c + 0)
  · rw [show (c : ℤ) - (span r / 2 : ℕ) + span r = Numerics.finish r c by unfold Numerics.finish; /-> ⊢ ↑c - ↑(span r / 2) + ↑(span r) = ↑(c + span r - span r / 2) -/ omega,
      Gr, Ue_nat, Uo_nat, Ue, Uo,
      show ((c : ℤ) - (span r / 2 : ℕ)).natAbs = start r c by unfold start; /-> ⊢ (↑c - ↑(span r / 2)).natAbs = c - span r / 2 + (span r / 2 - c) -/ omega]
    --> ⊢ U α β 0 (start r c) * U α β 1 (finish r c) - (if ↑c - ↑(span r / 2) < 0 then -U α β 1 (start r c) else U α β 1 (start r c)) * U α β 0 (finish r c) = …
    simp only [sub_neg, Nat.cast_lt]
    --> ⊢ … - (if c < span r / 2 then -U α β 1 (start r c) else U α β 1 (start r c)) * U α β 0 (finish r c) = (if True ∨ c < span r / 2 then U α β 0 (start r c) else -U α β 0 (start r c)) * U α β (1 - 0) (finish r c + 0) + …
    by_cases e : c < span r / 2 <;> simp [e, sub_eq_add_neg]

lemma near_block (j : ℕ) {c : ℕ} (hc : c < 2) (g : ℕ) (hg : g < 2) :
    Near t (block j c g) (blockError j c g)
      ((2 * g - 1) * Gr α β (j * m + 1 - g : ℕ) ((j + 1) * m + c : ℕ)) := by
  have hm := h.hm
  --> hm : 0 < m
  refine near_lin h.ht (2 * drop j) (weight j c g) (h.near_green (r := c + g) (by omega)) ?_
  --> ⊢ (2 * ↑g - 1) * … = ∑ l ∈ Finset.range (m + 1), weight j c g l * Gr α β (↑l - ↑(span (c + g) / 2)) (↑l - ↑(span (c + g) / 2) + ↑(span (c + g)))
  rw [show (((j + 1) * m + c : ℕ) : ℤ) = (j * m + 1 - g : ℕ) + span (c + g) by
      rw [span, Nat.succ_mul]; /-> ⊢ ↑(j * m + m + c) = ↑(j * m + 1 - g) + ↑(m + (c + g) - 1) -/ omega,
    Gr_interp α β m _ (by unfold span; omega) _ (node (c + g)) fun _ => rfl, Finset.mul_sum]
  --> ⊢ ∑ i ∈ Finset.range (m + 1), (2 * ↑g - 1) * (((∏ l ∈ Finset.range (m + 1), if l ≠ i then (2 * ↑↑(j * m + 1 - g) + ↑(span (c + g))) ^ 2 - node (c + g) l else 1) / ∏ l ∈ Finset.range (m + 1), if l ≠ i then node (c + g) i - node (c + g) l else 1) * Gr α β (↑i - ↑(span (c + g) / 2)) (↑i - ↑(span (c + g) / 2) + ↑(span (c + g)))) = …
  refine Finset.sum_congr rfl fun l _ => ?_
  --> l : ℕ;  x✝ : l ∈ Finset.range (m + 1)
  --> ⊢ (2 * ↑g - 1) * (((∏ l_1 ∈ Finset.range (m + 1), if l_1 ≠ l then … - node (c + g) l_1 else 1) / ∏ l_1 ∈ Finset.range (m + 1), if l_1 ≠ l then node (c + g) l - node (c + g) l_1 else 1) * …) = weight j c g l * Gr α β (↑l - ↑(span (c + g) / 2)) (↑l - ↑(span (c + g) / 2) + ↑(span (c + g)))
  simp only [weight, divisor, others, mul_assoc, Int.cast_natCast, Nat.cast_add, Nat.cast_mul,
    Nat.cast_ofNat]

lemma near_giant (j : ℕ) (hj : j ≤ giants) :
    ∀ c < 2, Near t (giant j c) (giantError j c) (U α β 0 (j * m + c)) := by
  induction j with
  | zero =>
    --> hj : 0 ≤ giants  ⊢ ∀ c < 2, Near t (giant 0 c) (giantError 0 c) (U α β 0 (0 * m + c))
    intro c hc
    --> c : ℕ;  hc : c < 2
    rw [giant0.2, giantError, if_pos rfl, zero_mul, zero_add]
    --> ⊢ Near t (x0 c) (if 0 < c then diagError 0 else 0) (U α β 0 c)
    exact h.near_u0 two_pos hc
  | succ j ih =>
    --> ih : j ≤ giants → ∀ c < 2, Near t (giant j c) (giantError j c) (U α β 0 (j * m + c))
    --> hj : j + 1 ≤ giants
    --> ⊢ ∀ c < 2, Near t (giant (j + 1) c) (giantError (j + 1) c) (U α β 0 ((j + 1) * m + c))
    intro c hc
    --> c : ℕ;  hc : c < 2
    rw [giant_run.1 h.hT j hj, giantError, if_neg (by omega), Nat.add_sub_cancel]
    --> ⊢ Near t (giantStep j (giant j) c) (∑ g ∈ Finset.range 2, productError (giantNorm j g 0) (giantNorm j g 1) (giantNorm j g 2) (giantError j g) (blockNorm j c g 0) (blockNorm j c g 1) (blockNorm j c g 2) (blockError j c g) (drop j)) (U α β 0 ((j + 1) * m + c))
    refine near_dot h.ht (drop j) (ih (by omega)) (h.near_block j hc) ?_
    --> ⊢ U α β 0 ((j + 1) * m + c) = U α β 0 (j * m + 0) * ((2 * ↑0 - 1) * Gr α β ↑(j * m + 1 - 0) ↑((j + 1) * m + c)) + U α β 0 (j * m + 1) * ((2 * ↑1 - 1) * Gr α β ↑(j * m + 1 - 1) ↑((j + 1) * m + c))
    simp only [← Ue_nat]
    --> ⊢ Ue α β ↑((j + 1) * m + c) = Ue α β ↑(j * m + 0) * … + Ue α β ↑(j * m + 1) * …
    rw [Gr_step α β (j * m : ℕ) ((j + 1) * m + c : ℕ)]
    --> ⊢ Ue α β (↑(j * m) + 1) * Gr α β ↑(j * m) ↑((j + 1) * m + c) - Ue α β ↑(j * m) * Gr α β (↑(j * m) + 1) ↑((j + 1) * m + c) = …
    simp
    --> ⊢ Ue α β (↑j * ↑m + 1) * Gr α β (↑j * ↑m) ((↑j + 1) * ↑m + ↑c) - Ue α β (↑j * ↑m) * Gr α β (↑j * ↑m + 1) ((↑j + 1) * ↑m + ↑c) = -(Ue α β (↑j * ↑m) * Gr α β (↑j * ↑m + 1) ((↑j + 1) * ↑m + ↑c)) + Ue α β (↑j * ↑m + 1) * ((2 - 1) * Gr α β (↑j * ↑m) ((↑j + 1) * ↑m + ↑c))
    ring

lemma le_tiny {c : ℕ} (hc : c < 2) : |U α β 0 (giants * m + c)| ≤ tiny c :=
  (h.near_giant giants le_rfl c hc).abs_le h.ht

end OnLine

lemma plain_eq (r c k : ℕ) : plain r c k = U (alphaAt r) (betaAt r) c k := by
  induction k using Nat.twoStepInduction with
  --> ⊢ plain r c 0 = U (alphaAt r) (betaAt r) c 0
  | zero => rw [plain]; /-> ⊢ (if 0 = 0 then if c = 0 then 1 else 0 else if 0 = 1 then if c = 0 then alphaAt r / 2 else 1 else (alphaAt r + betaAt r * ↑(0 - 1) ^ 2) * plain r c (0 - 1) - plain r c (0 - 2)) = U (alphaAt r) (betaAt r) c 0 -/ simp [U]
  --> ⊢ plain r c 1 = U (alphaAt r) (betaAt r) c 1
  | one => rw [plain]; /-> ⊢ (if 1 = 0 then if c = 0 then 1 else 0 else if 1 = 1 then if c = 0 then alphaAt r / 2 else 1 else (alphaAt r + betaAt r * ↑(1 - 1) ^ 2) * plain r c (1 - 1) - plain r c (1 - 2)) = U (alphaAt r) (betaAt r) c 1 -/ simp [U]
  --> a : plain r c k = U (alphaAt r) (betaAt r) c k
  --> b : plain r c (k + 1) = U (alphaAt r) (betaAt r) c (k + 1)
  --> ⊢ plain r c (k + 2) = U (alphaAt r) (betaAt r) c (k + 2)
  | more k a b => rw [plain]; /-> ⊢ (if k + 2 = 0 then if c = 0 then 1 else 0 else if k + 2 = 1 then if c = 0 then alphaAt r / 2 else 1 else (alphaAt r + betaAt r * ↑(k + 2 - 1) ^ 2) * plain r c (k + 2 - 1) - plain r c (k + 2 - 2)) = U (alphaAt r) (betaAt r) c (k + 2) -/ simp [U, a, b]

lemma coupling_eq : coupling = top / bottom := by norm_num [coupling, top, bottom]

/-- The facts enclose the free energy, in terms of one logarithm. -/
theorem facts_enclose (facts : Facts) {a b : ℝ}
    (ha : a + 1 / 10 ^ places ≤ 1 + Real.log (2 * fugacity) - pressure)
    (hb : 1 + Real.log (2 * fugacity) - pressure + 1 / 10 ^ places ≤ b) : Claim a ∧ ¬Claim b := by
  obtain ⟨hT, ⟨hn, hm, hbabies, hnear⟩, ⟨htop, hβ, hστ, hτ, hplaces⟩, hr, -⟩ := facts
  --> hT : ∀ r < 2 * group, ∀ s < 2 * group - 1, ∑ p ∈ Finset.range points, inverse r p * power p s = if s = r then common else 0
  --> hn : half < n;  hm : 0 < m;  hbabies : m + (m + 2) / 2 ≤ babies;  hnear : near ≤ giants * m
  --> htop : 1 ≤ top;  hβ : 0 < beta;  hστ : 16 * sigma ≤ tau;  hτ : tau ≤ 1 / 4
  --> hplaces : 3 * tau ^ 2 ≤ 1 / 10 ^ places
  --> hr : ∀ r < 3, 2 ≤ alphaAt r + betaAt r * ↑near ^ 2 ∧ (∀ k < near + 1, 0 < plain r 0 k + slack r * plain r 1 k) ∧ tiny 0 < slack r * plain r 1 (giants * m) ∧ tiny 0 + tiny 1 < slack r * (plain r 1 (giants * m + 1) - plain r 1 (giants * m))
  have hΓ := coupling_pos
  --> hΓ : 0 < coupling
  have hE := pow_pos E_pos half
  --> hE : 0 < E ^ half
  have hbottom : 0 < bottom := by
    rw [coupling_eq] at hΓ; /-> hΓ : 0 < top / bottom -/ exact (div_pos_iff_of_pos_left (by linarith)).1 hΓ
  have hz : 0 < fugacity := by rw [fugacity]; /-> ⊢ 0 < top / bottom / beta -/ positivity
  have hσ : 0 < sigma := half_pos hE
  have τ0 : 0 < tau := by linarith
  have key (r : ℕ) (r3 : r < 3) :
      Super (alphaAt r + 2 * slack r) (betaAt r) ∧ ¬Super (alphaAt r - 2 * slack r) (betaAt r) := by
    have s1 : |shift r| ≤ sigma := by interval_cases r <;> norm_num [shift, abs_of_pos hσ, hσ.le]
    have s2 : 1 / 2 ≤ 1 + shift r := by linarith [(abs_le.1 s1).1]
    have s3 : 0 < 1 + shift r := by linarith
    have line : OnLine (-shift r / (top * (E ^ half * (1 + shift r)))) (alphaAt r) (betaAt r) := by
      refine ⟨hT, ?_, hn, hm, hbabies, ?_, ?_⟩
      --> ⊢ |-shift r / (top * (E ^ half * (1 + shift r)))| ≤ 1
      · rw [abs_div, abs_neg]
        --> ⊢ |shift r| / |top * (E ^ half * (1 + shift r))| ≤ 1
        refine div_le_one_of_le₀ (s1.trans (le_trans ?_ (le_abs_self _))) (abs_nonneg _)
        --> ⊢ sigma ≤ top * (E ^ half * (1 + shift r))
        refine le_trans ?_ (le_mul_of_one_le_left (by positivity) htop)
        --> ⊢ sigma ≤ E ^ half * (1 + shift r)
        rw [sigma]
        --> ⊢ E ^ half / 2 ≤ E ^ half * (1 + shift r)
        nlinarith only [hE, s2]
      --> ⊢ alphaAt r = alpha + -shift r / (top * (E ^ half * (1 + shift r))) * E ^ half * (top * alpha - bottom * beta)
      · rw [alphaAt, pressure, fugacity]; generalize E ^ half = e at hE; field_simp; /-> e : ℝ;  hE : 0 < e  ⊢ alpha * top + bottom * beta * shift r = alpha * top * (1 + shift r) + -(shift r * (alpha * top - bottom * beta)) -/ ring
      --> ⊢ betaAt r = beta + -shift r / (top * (E ^ half * (1 + shift r))) * E ^ half * (top * beta)
      · rw [betaAt, fugacity]; generalize E ^ half = e at hE; field_simp; /-> e : ℝ;  hE : 0 < e  ⊢ 1 = 1 + shift r + -shift r -/ ring
    obtain ⟨h1, h2, h3, h4⟩ := hr r r3
    --> h1 : 2 ≤ alphaAt r + betaAt r * ↑near ^ 2
    --> h2 : ∀ k < near + 1, 0 < plain r 0 k + slack r * plain r 1 k
    --> h3 : tiny 0 < slack r * plain r 1 (giants * m)
    --> h4 : tiny 0 + tiny 1 < slack r * (plain r 1 (giants * m + 1) - plain r 1 (giants * m))
    simp only [plain_eq] at h2 h3 h4
    --> h2 : ∀ k < near + 1, 0 < U (alphaAt r) (betaAt r) 0 k + slack r * U (alphaAt r) (betaAt r) 1 k
    --> h3 : tiny 0 < slack r * U (alphaAt r) (betaAt r) 1 (giants * m)
    --> h4 : tiny 0 + tiny 1 < slack r * (U (alphaAt r) (betaAt r) 1 (giants * m + 1) - U (alphaAt r) (betaAt r) 1 (giants * m))
    have t0 := line.le_tiny two_pos
    --> t0 : |U (alphaAt r) (betaAt r) 0 (giants * m + 0)| ≤ tiny 0
    rw [add_zero] at t0
    --> t0 : |U (alphaAt r) (betaAt r) 0 (giants * m)| ≤ tiny 0
    have hs : 0 ≤ slack r := by rw [slack]; /-> ⊢ 0 ≤ sigma * tau / 32 / (fugacity * (1 + shift r)) -/ positivity
    exact ⟨super_of_tiny (by rw [betaAt]; positivity) hs hnear h1 h2 t0 (line.le_tiny one_lt_two) h3 h4,
      not_super_of_tiny hs t0 h3⟩
  refine enclose (p := pressure) hz hσ hστ hτ (fun s hs => ?_) ?_ (by linarith) (by linarith)
  --> s : ℝ;  hs : s = sigma ∨ s = -sigma
  --> ⊢ Super ((pressure + s + sigma * tau / 16) / (fugacity * (1 + s))) (coupling / (fugacity * (1 + s)))
  · obtain ⟨r, r3, rfl⟩ : ∃ r < 3, s = shift r := by
      rcases hs with rfl | rfl
      --> ⊢ ∃ r < 3, sigma = shift r
      exacts [⟨2, by norm_num [shift]⟩, ⟨0, by norm_num [shift]⟩]
    --> ⊢ Super ((pressure + shift r + sigma * tau / 16) / (fugacity * (1 + shift r))) (coupling / (fugacity * (1 + shift r)))
    have := (key r r3).1
    --> this : Super (alphaAt r + 2 * slack r) (betaAt r)
    rw [betaAt, ← coupling_eq, alphaAt, slack] at this
    --> this : Super ((pressure + shift r) / (fugacity * (1 + shift r)) + 2 * (sigma * tau / 32 / (fugacity * (1 + shift r)))) (coupling / (fugacity * (1 + shift r)))
    exact this.mono (le_of_eq (by ring))
  --> ⊢ ¬Super ((pressure - sigma * tau / 16) / fugacity) (coupling / fugacity)
  · have := (key 1 (by omega)).2
    --> this : ¬Super (alphaAt 1 - 2 * slack 1) (betaAt 1)
    rw [betaAt, ← coupling_eq, alphaAt, slack, show shift 1 = 0 by simp [shift], add_zero, add_zero,
      mul_one] at this
    --> this : ¬Super (pressure / fugacity - 2 * (sigma * tau / 32 / fugacity)) (coupling / fugacity)
    exact fun s => this (s.mono (le_of_eq (by ring)))

end Gas
end

/-! ## 8. The logarithm, and the two bounds -/
noncomputable section
namespace Gas
open Numerics
attribute [local irreducible] n m half babies giants near places width tauBits

def Whole (x : ℝ) := {k : ℕ // x = k}
def Whole.ite {c : Prop} [Decidable c] {x y : ℝ} (a : Whole x) (b : Whole y) :
    Whole (if c then x else y) :=
  ⟨if c then a.1 else b.1, by split_ifs; exacts [a.2, b.2]⟩
def Whole.lit (k : ℕ) [k.AtLeastTwo] : Whole (OfNat.ofNat k) := ⟨k, rfl⟩
def Whole.zero : Whole 0 := ⟨0, Nat.cast_zero.symm⟩
def Whole.one : Whole 1 := ⟨1, Nat.cast_one.symm⟩

macro "whole" : tactic => `(tactic| with_reducible repeat'
  first | apply Whole.ite | exact Whole.zero | exact Whole.one | exact Whole.lit _)

def alphaWhole (i : ℕ) : Whole (alphaLimb i) := by delta alphaLimb; whole
def betaWhole (i : ℕ) : Whole (betaLimb i) := by delta betaLimb; whole

def horner {f : ℕ → ℝ} (a : ∀ i, Whole (f i)) (k : ℕ) : ℕ :=
  Nat.rec 0 (fun i r => (r + (a i).1) * 2 ^ width) k

lemma horner_eq {f : ℕ → ℝ} (a : ∀ i, Whole (f i)) (k : ℕ) :
    ∑ i ∈ Finset.range k, f i * E ^ i = horner a k / B ^ k := by
  have := B_pos
  --> this : 0 < B
  induction k with
  --> ⊢ ∑ i ∈ Finset.range 0, f i * E ^ i = ↑(horner a 0) / B ^ 0
  | zero => simp [horner]
  | succ k ih =>
    --> ih : ∑ i ∈ Finset.range k, f i * E ^ i = ↑(horner a k) / B ^ k
    --> ⊢ ∑ i ∈ Finset.range (k + 1), f i * E ^ i = ↑(horner a (k + 1)) / B ^ (k + 1)
    rw [Finset.sum_range_succ, ih, show horner a (k + 1) = (horner a k + (a k).1) * 2 ^ width from rfl]
    --> ⊢ ↑(horner a k) / B ^ k + f k * E ^ k = ↑((horner a k + ↑(a k)) * 2 ^ width) / B ^ (k + 1)
    push_cast
    --> ⊢ ↑(horner a k) / B ^ k + f k * E ^ k = (↑(horner a k) + ↑↑(a k)) * 2 ^ width / B ^ (k + 1)
    rw [← (a k).2, ← B, E, one_div_pow, pow_succ]
    --> ⊢ ↑(horner a k) / B ^ k + f k * (1 / B ^ k) = (↑(horner a k) + f k) * B / (B ^ k * B)
    field_simp

def join (l : List ℕ) : ℕ := l.foldr (fun x r => x + r * 2 ^ width) 0

/-- The fractions whose sum is the excess chemical potential. -/
def potential : Series := (.node (.node (.node (.node (.leaf 1 (join [17343… (a table of numbers)

def topNat : ℕ := 4
def bottomNat : ℕ := 2
lemma top_eq : top = topNat := by norm_num [top, topNat]
lemma bottom_eq : bottom = bottomNat := by norm_num [bottom, bottomNat]
attribute [local irreducible] topNat bottomNat

def check (s : Series) (low high digits : ℕ) : Bool :=
  Nat.beq places (digits + 20) && between (s.eval (10 ^ places)) (10 ^ places)
    (2 * topNat * (2 ^ width) ^ n) (topNat * horner alphaWhole n) (bottomNat * horner betaWhole n)
    (low * 10 ^ 20) (high * 10 ^ 20)

theorem bounds (s : Series) {low high digits : ℕ} (h : check s low high digits = true) (facts : Facts) :
    Claim (OfScientific.ofScientific low true digits) ∧
      ¬Claim (OfScientific.ofScientific high true digits) := by
  rw [check, Bool.and_eq_true, Nat.beq_eq] at h
  --> h : places = digits + 20 ∧ between (Series.eval (10 ^ places) s) (10 ^ places) (2 * topNat * (2 ^ width) ^ n) (topNat * horner alphaWhole n) (bottomNat * horner betaWhole n) (low * 10 ^ 20) (high * 10 ^ 20) = true
  have b := between_ok (by positivity) (eval_ok (by positivity) s) h.2
  have hB := B_pos
  --> hB : 0 < B
  have e (k : ℕ) : ((k * 10 ^ 20 : ℕ) : ℝ) / (10 ^ places : ℕ) =
      OfScientific.ofScientific k true digits := by
    rw [h.1, NNRatCast.ofScientific_eq_ite, if_pos rfl, NNRat.cast_divNat, pow_add]
    --> ⊢ ↑(k * 10 ^ 20) / ↑(10 ^ digits * 10 ^ 20) = ↑k / ↑(10 ^ digits)
    push_cast
    --> ⊢ ↑k * 100000000000000000000 / (10 ^ digits * 100000000000000000000) = ↑k / 10 ^ digits
    field_simp
  have e1 : ((2 * topNat * (2 ^ width) ^ n : ℕ) : ℝ) / (bottomNat * horner betaWhole n : ℕ) =
      2 * fugacity := by
    rw [fugacity, beta, horner_eq betaWhole, top_eq, bottom_eq, B, div_div_eq_mul_div]
    --> ⊢ … = 2 * (↑topNat / ↑bottomNat * (2 ^ width) ^ n / ↑(horner betaWhole n))
    push_cast
    --> ⊢ 2 * ↑topNat * (2 ^ width) ^ n / (↑bottomNat * ↑(horner betaWhole n)) = …
    ring
  have e2 : ((topNat * horner alphaWhole n : ℕ) : ℝ) / (bottomNat * horner betaWhole n : ℕ) =
      pressure := by
    rw [pressure, fugacity, alpha, beta, horner_eq alphaWhole, horner_eq betaWhole, top_eq, bottom_eq]
    --> ⊢ … = ↑(horner alphaWhole n) / B ^ n * (↑topNat / ↑bottomNat / (↑(horner betaWhole n) / B ^ n))
    push_cast
    --> ⊢ ↑topNat * ↑(horner alphaWhole n) / (↑bottomNat * ↑(horner betaWhole n)) = …
    field_simp
  rw [e, e, e1, e2, Nat.cast_pow, Nat.cast_ofNat] at b
  --> b : OfScientific.ofScientific low true digits + 1 / 10 ^ places ≤ 1 + Real.log (2 * fugacity) - pressure ∧ 1 + Real.log (2 * fugacity) - pressure + 1 / 10 ^ places ≤ OfScientific.ofScientific high true digits
  exact facts_enclose facts b.1 b.2

end Gas
end

theorem main : Facts → Claim (0.951692290379253806324551…(999990 characters)) ∧ ¬Claim (0.951692290379253806324551…(999990 characters)) :=
  Gas.bounds Gas.potential (by kernel_rfl)
```
